# Energy of the peptide EM (C₁₀H₁₈N₂O₅S): bounds proved in Lean

## Problem

I want rigorous lower and upper bounds on the ground-state energy of the peptide EM (C₁₀H₁₈N₂O₅S), in hartree. It has 148 electrons, whose total spin is free. The Hamiltonian is the nonrelativistic Coulomb one, with fixed point nuclei, and the energy includes their repulsion. The Lean file below gives their positions in bohr.

## Result

The exact value is between -1473.5663 and -1267.445. The bounds differ by 14% of the size of the lower one.

## The claim in Lean 4

```lean
import Mathlib

open MeasureTheory

abbrev Space := EuclideanSpace ℝ (Fin 3)

/-- `N` quantum particles: their masses, their potential energy, and a condition on their wave function. -/
structure Particles (N : ℕ) where
  mass : Fin N → ℝ
  potential : (Fin N → Space) → ℝ
  Allowed : ((Fin N → Space) → ℝ) → Prop

def Particles.IsState {N : ℕ} (S : Particles N) (ψ : (Fin N → Space) → ℝ) : Prop :=
  ContDiff ℝ (⊤ : ℕ∞) ψ ∧ HasCompactSupport ψ ∧ S.Allowed ψ ∧ ∫ x, ψ x ^ 2 = 1

noncomputable def kinetic {N : ℕ} (mass : Fin N → ℝ) (ψ : (Fin N → Space) → ℝ)
    (x : Fin N → Space) : ℝ :=
  ∑ i, ∑ k, fderiv ℝ ψ x (Pi.single i (EuclideanSpace.single k 1)) ^ 2 / (2 * mass i)

noncomputable def Particles.energy {N : ℕ} (S : Particles N) (ψ : (Fin N → Space) → ℝ) : ℝ :=
  ∫ x, (kinetic S.mass ψ x + S.potential x * ψ x ^ 2)

noncomputable def Particles.groundEnergy {N : ℕ} (S : Particles N) : ℝ :=
  sInf (S.energy '' {ψ | S.IsState ψ})

/-- The Pauli principle for electrons, of which the first `up` have spin up and the rest spin down. -/
def Pauli {N : ℕ} (up : ℕ) (ψ : (Fin N → Space) → ℝ) : Prop :=
  ∀ i j : Fin N, i ≠ j → (i.val < up ↔ j.val < up) → ∀ x, ψ (x ∘ Equiv.swap i j) = -ψ x

/-- The Coulomb energy of electrons at `x`, among nuclei given as (charge, position). -/
noncomputable def coulomb {N : ℕ} (nuclei : List (ℝ × Space)) (x : Fin N → Space) : ℝ :=
  ∑ i, ((∑ j ∈ Finset.Iio i, 1 / ‖x i - x j‖) - (nuclei.map fun n => n.1 / ‖x i - n.2‖).sum)

/-- The Coulomb repulsion of the nuclei, with each pair counted once. -/
noncomputable def nuclearRepulsion : List (ℝ × Space) → ℝ
  | [] => 0
  | n :: rest => (rest.map fun m => n.1 * m.1 / ‖n.2 - m.2‖).sum + nuclearRepulsion rest

/-- `N` electrons, `up` of them with spin up, among fixed nuclei. -/
noncomputable def molecule (N up : ℕ) (nuclei : List (ℝ × Space)) : Particles N where
  mass _ := 1
  potential x := coulomb nuclei x + nuclearRepulsion nuclei
  Allowed := Pauli up

/-- The same particles, with a further condition on their wave function. -/
def Particles.restrict {N : ℕ} (S : Particles N) (P : ((Fin N → Space) → ℝ) → Prop) : Particles N :=
  { S with Allowed := fun ψ => S.Allowed ψ ∧ P ψ }

/-- The same particles, with `V` added to their potential energy. -/
def Particles.perturb {N : ℕ} (S : Particles N) (V : (Fin N → Space) → ℝ) : Particles N :=
  { S with potential := fun x => S.potential x + V x }

/-- The energy levels, by the min-max principle. They are counted from 0, with multiplicity. -/
noncomputable def Particles.level {N : ℕ} (S : Particles N) (k : ℕ) : ℝ :=
  sInf {E | ∃ ψ : Fin (k + 1) → (Fin N → Space) → ℝ, ∀ c : Fin (k + 1) → ℝ, ∑ a, c a ^ 2 = 1 →
    S.IsState (∑ a, c a • ψ a) ∧ S.energy (∑ a, c a • ψ a) ≤ E}

noncomputable def mean {N : ℕ} (f ψ : (Fin N → Space) → ℝ) : ℝ :=
  ∫ x, f x * ψ x ^ 2

/-- The value of `A` in the ground state, or its least value if there are several: the lower limit of
`A ψ` as the energy of `ψ` tends to the lowest. -/
noncomputable def Particles.groundValue {N : ℕ} (S : Particles N) (A : ((Fin N → Space) → ℝ) → ℝ) : ℝ :=
  sSup {a | ∃ ε > 0, ∀ ψ, S.IsState ψ → S.energy ψ ≤ S.groundEnergy + ε → a ≤ A ψ}

noncomputable def nuclei : List (ℝ × Space) :=
  [(6, !₂[0.548, -5.216, -7.988]), (16, !₂[-0.782, -2.309, -9.232]), (6, !₂[0.664, -0.026, -7.098]),
   (6, !₂[-0.619, 0.008, -4.53]), (6, !₂[0.626, 1.894, -2.679]), (7, !₂[-0.213, 1.445, -0.119]),
   (6, !₂[0.674, -0.502, 1.28]), (8, !₂[2.147, -2.045, 0.432]), (6, !₂[-0.519, -0.69, 3.914]),
   (7, !₂[-3.015, -1.849, 3.734]), (6, !₂[1.157, -2.286, 5.646]), (6, !₂[0.017, -2.532, 8.28]),
   (6, !₂[0.054, -0.144, 9.829]), (8, !₂[-1.361, 0.302, 11.549]), (8, !₂[1.888, 1.474, 9.161]),
   (6, !₂[-0.06, 4.592, -3.348]), (8, !₂[-1.507, 5.86, -2.137]), (8, !₂[1.087, 5.41, -5.427]),
   (1, !₂[-0.145, -5.553, -6.086]), (1, !₂[-0.071, -6.72, -9.235]), (1, !₂[2.598, -5.089, -7.996]),
   (1, !₂[2.662, -0.497, -6.924]), (1, !₂[0.481, 1.789, -8.046]), (1, !₂[-0.453, -1.852, -3.653]),
   (1, !₂[-2.623, 0.456, -4.745]), (1, !₂[2.682, 1.644, -2.776]), (1, !₂[-1.394, 2.763, 0.603]),
   (1, !₂[-0.756, 1.206, 4.711]), (1, !₂[-2.87, -3.57, 2.9]), (1, !₂[-4.203, -0.77, 2.688]),
   (1, !₂[3.03, -1.438, 5.743]), (1, !₂[1.349, -4.162, 4.812]), (1, !₂[1.06, -3.946, 9.367]),
   (1, !₂[-1.942, -3.156, 8.138]), (1, !₂[1.857, 2.935, 10.268]), (1, !₂[0.572, 7.128, -5.822])]

noncomputable def quantity : ℝ :=
  (molecule 148 74 nuclei).groundEnergy

def Claim (bound : ℝ) : Prop :=
  bound ≤ quantity
```

## Numerical facts

These assertions were checked in ball arithmetic. The proof assumes them, as the proposition `Facts` about exact real numbers, with their definitions in the namespace `Numerics`. A body of `...` stands for an array in the certificate.

```python
bits = 64
@table(8)
def nz(i:Nat)->Nat:
    return (1 if i==0 else 1 if i==1 else 6 if i==2 else 6 if i==3 else 7 if i==4 else 8 if i==5 else 8 if i==6 else 16)
@table(36)
def ty(i:Nat)->Nat:
    return (2 if i==0 else 7 if i==1 else 2 if i==2 else 2 if i==3 else 2 if i==4 else 4 if i==5 else 3 if i==6 else 5 if i==7 else 2 if i==8 else 4 if i==9 else 2 if i==10 else 2 if i==11 else 3 if i==12 else 5 if i==13 else 6 if i==14 else 3 if i==15 else 5 if i==16 else 6 if i==17 else 0 if i==18 else 0 if i==19 else 0 if i==20 else 0 if i==21 else 0 if i==22 else 0 if i==23 else 0 if i==24 else 0 if i==25 else 1 if i==26 else 0 if i==27 else 1 if i==28 else 1 if i==29 else 0 if i==30 else 0 if i==31 else 0 if i==32 else 0 if i==33 else 1 if i==34 else 1)
@table(36,3)
def nx(i:Nat,k:Nat)->Nat:
    return 16*((16932 if k==0 else 11168 if k==1 else 8396) if i==0 else (15602 if k==0 else 14075 if k==1 else 7152) if i==1 else (17048 if k==0 else 16358 if k==1 else 9286) if i==2 else (15765 if k==0 else 16392 if k==1 else 11854) if i==3 else (17010 if k==0 else 18278 if k==1 else 13705) if i==4 else (16171 if k==0 else 17829 if k==1 else 16265) if i==5 else (17058 if k==0 else 15882 if k==1 else 17664) if i==6 else (18531 if k==0 else 14339 if k==1 else 16816) if i==7 else (15865 if k==0 else 15694 if k==1 else 20298) if i==8 else (13369 if k==0 else 14535 if k==1 else 20118) if i==9 else (17541 if k==0 else 14098 if k==1 else 22030) if i==10 else (16401 if k==0 else 13852 if k==1 else 24664) if i==11 else (16438 if k==0 else 16240 if k==1 else 26213) if i==12 else (15023 if k==0 else 16686 if k==1 else 27933) if i==13 else (18272 if k==0 else 17858 if k==1 else 25545) if i==14 else (16324 if k==0 else 20976 if k==1 else 13036) if i==15 else (14877 if k==0 else 22244 if k==1 else 14247) if i==16 else (17471 if k==0 else 21794 if k==1 else 10957) if i==17 else (16239 if k==0 else 10831 if k==1 else 10298) if i==18 else (16313 if k==0 else 9664 if k==1 else 7149) if i==19 else (18982 if k==0 else 11295 if k==1 else 8388) if i==20 else (19046 if k==0 else 15887 if k==1 else 9460) if i==21 else (16865 if k==0 else 18173 if k==1 else 8338) if i==22 else (15931 if k==0 else 14532 if k==1 else 12731) if i==23 else (13761 if k==0 else 16840 if k==1 else 11639) if i==24 else (19066 if k==0 else 18028 if k==1 else 13608) if i==25 else (14990 if k==0 else 19147 if k==1 else 16987) if i==26 else (15628 if k==0 else 17590 if k==1 else 21095) if i==27 else (13514 if k==0 else 12814 if k==1 else 19284) if i==28 else (12181 if k==0 else 15614 if k==1 else 19072) if i==29 else (19414 if k==0 else 14946 if k==1 else 22127) if i==30 else (17733 if k==0 else 12222 if k==1 else 21196) if i==31 else (17444 if k==0 else 12438 if k==1 else 25751) if i==32 else (14442 if k==0 else 13228 if k==1 else 24522) if i==33 else (18241 if k==0 else 19319 if k==1 else 26652) if i==34 else (16956 if k==0 else 23512 if k==1 else 10562))
def tc(t:Nat,j:Nat)->Real: ...
def kn(j:Nat)->Real: ...
def ks(j:Nat)->Real: ...
def ka(k:Nat)->Real: ...
def kc(k:Nat)->Real: ...
def sq0(t:Nat,k:Nat,j:Nat)->Real: ...
def sg(t:Nat,k:Nat,j:Nat)->Real: ...
def dl(t:Nat)->Real: ...
def gd(t:Nat,l:Nat,k:Nat,i:Nat)->Real: ...
def wd(t:Nat,l:Nat,k:Nat,i:Nat)->Real: ...
def ba(p:Nat)->Real: ...
def bx(p:Nat,k:Nat)->Real: ...
def bc(i:Nat,p:Nat)->Real: ...
def nuc(i:Nat,k:Nat)->Real:
    return (real(nx(i,k))-262144)/16000
def nd(i:Nat,j:Nat)->Real:
    return sum((nuc(i,k)-nuc(j,k))**2 for k in range(3))
def ov(a:Real,b:Real,d:Real)->Real:
    return sqrt(pi/(a+b))**3*exp(-(a*b/(a+b))*d)
def nu(a:Real)->Real:
    return sqrt(pi/(2*a+2*a))**3
def th(t:Nat,r:Real)->Real:
    return sum(abs(tc(t,j))*max(0,min(1,(kn(j)-r)*abs(ks(j)))) for j in range(32))
def hub(x:Real)->Real:
    return min(x,1)*x-min(x,1)**2/2
@table(8,39,2)
def amp(t:Nat,k:Nat,j:Nat)->Real:
    return abs(sq0(t,k,j))*sqrt(pi/(2*ka(k)+sg(t,k,j)))**3/nu(ka(k))
def ph(t:Nat,k:Nat,r:Real)->Real:
    return sum(amp(t,k,j)*exp(-(2*ka(k)*sg(t,k,j)/(2*ka(k)+sg(t,k,j)))*r**2) for j in range(2))
def scr(t:Nat,r:Real)->Real:
    return sum(kc(k)*(ph(t,k,r) if k<29 else hub(ph(t,k,r))) for k in range(39))+abs(dl(t))
def ker(r:Real)->Real:
    return sum(kc(k)*exp(-ka(k)*r**2) for k in range(39))
def kg(i:Nat)->Real:
    return 0 if i==0 else exp(i/100000-5)
def tg(i:Nat)->Real:
    return 800000/(200000-real(i))
def rg(i:Nat)->Real:
    return 4*((i+500)/60500)**3
@table(8,60001)
def tht(t:Nat,i:Nat)->Real:
    return th(t,rg(i))
@table(8,60000)
def qt(t:Nat,i:Nat)->Real:
    v=rg(i)*scr(t,rg(i+1))-nz(t)
    return min(rg(i)*v,rg(i+1)*v)
def gg(t:Nat,l:Nat,k:Nat,i:Nat)->Real:
    return (gd(t,l,k,i//20)*(20-i%20)+gd(t,l,k,i//20+1)*(i%20))/20*rg(i)**2
@table(8,3,10,60001)
def ws(t:Nat,l:Nat,k:Nat,i:Nat)->Real:
    return 0 if i==0 else ws(t,l,k,i-1)+wd(t,l,k,i-1)
def ww(t:Nat,l:Nat,i:Nat,a:Nat,b:Nat)->Real:
    return ws(t,l,max(a,b)*(max(a,b)+1)//2+min(a,b),60000-i)+(1 if a==b and 0<a else 0)
def pp(t:Nat,i:Nat)->Real:
    return tht(t,i+1)/2/(rg(i+1)-rg(i))
def qq(t:Nat,l:Nat,i:Nat)->Real:
    return (qt(t,i)+real(l)*(real(l)+1)*tht(t,i+1)/2)*(rg(i+1)-rg(i))
def ee(t:Nat,l:Nat,i:Nat)->Real:
    p=rg(i)**2*pp(t,i)
    return p*min(0.5,3/(i+500)+0.7*sqrt(abs(qq(t,l,i))/p+0.000000000001))
def cf(t:Nat)->Real:
    return 2*real(nz(t))*rg(0)
def tr(t:Nat,l:Nat,i:Nat,a:Nat,b:Nat)->Real:
    return 1 if a==b or (a==0 and b==4) else (gg(t,l,a-1,i)*(rg(i+1)-rg(i)) if 0<a and (b==0 or b==5) else 0)
@table(8,3,60000,4,6)
def trt(t:Nat,l:Nat,i:Nat,a:Nat,b:Nat)->Real:
    return tr(t,l,i,a,b)
def cm(t:Nat,l:Nat,i:Nat,a:Nat,b:Nat)->Real:
    return sum(trt(t,l,i,c,a)*ww(t,l,i+1,c,d)*trt(t,l,i,d,b) for c in range(4) for d in range(4))-(ww(t,l,i,a,b) if a<4 and b<4 else 0)+(qq(t,l,i) if a%5==0 and b%5==0 else 0)+(ee(t,l,i) if a==5 and b==5 else 0)+(rg(i)**2*pp(t,i)-ee(t,l,i) if a==4 and b==4 else 0)
@table(8,560001)
def tb(t:Nat,j:Nat)->Real:
    return th(t,sqrt(real(j)*8192)/16000)
def tv(t:Nat,j:Nat)->Real:
    return th(t,sqrt(real(j))/16000) if j<1000000 else tb(t,min(560000,j//8192))
def gap(c:Nat,x:Nat,s:Nat)->Nat:
    return ((x-c)+(c-(x+s)))**2
def box(s:Nat,x:Nat,y:Nat,z:Nat)->Real:
    return sum(tv(ty(i),(gap(nx(i,0),x,s)+gap(nx(i,1),y,s)+gap(nx(i,2),z,s))) for i in range(36))
def bad(d:Nat,x:Nat,y:Nat,z:Nat)->Nat:
    return 0 if box(2**d,x,y,z)<1 else (1 if d==0 else sum(bad(d-1,x+(a%2)*2**(d-1),y+(a//2%2)*2**(d-1),z+(a//4)*2**(d-1)) for a in range(8)))
def cost(t:Nat,l:Nat)->Real:
    return sum(gg(t,l,k,i)**2*(1/rg(i)-1/rg(i+1)) for k in range(3) for i in range(60000))
def ss(k:Nat)->Real:
    return sum(abs(sq0(ty(i),k,a))*abs(sq0(ty(j),k,b))*ov(sg(ty(i),k,a),sg(ty(j),k,b),nd(i,j)) for i in range(36) for a in range(2) for j in range(36) for b in range(2))/nu(ka(k))
en=sum(real(nz(ty(i)))*nz(ty(i+j+1))/sqrt(nd(i,i+j+1)) for i in range(36) for j in range(35-i))
ec=sum(kc(k)*(ss(k)/2+148*(0.5 if k<29 else 0)) for k in range(39))+0.011+148*sum(abs(dl(ty(i))) for i in range(36))
ct=sum(cost(ty(i),0)+3*cost(ty(i),1) for i in range(36))
assert all(ty(i)<8 for i in range(36))
assert all(nx(i,k)<=524288 for i in range(36) for k in range(3))
assert all(0<ka(k) and 0<kc(k) and all(0<sg(t,k,j) for t in range(8) for j in range(2)) for k in range(39))
assert all(ker(kg(i))*kg(i+1)<=1 for i in range(1800000)) and ker(kg(1800000))<=0.000001
assert all(all(nz(t)<=tg(i)*scr(t,tg(i+1)) for i in range(199999)) and nz(t)<=800000*abs(dl(t)) for t in range(8))
assert all(0<=ee(t,l,i) and ee(t,l,i)<=rg(i)**2*pp(t,i) and 0<=qq(t,l,i)+ee(t,l,i) and psd(6,lambda a,b:cm(t,l,i,a,b)) for t in range(8) for l in range(3) for i in range(60000))
assert all(4*cf(t)<=th(t,rg(0)) and all(cf(t)*rg(0)<=ww(t,l,0,0,0) for l in range(3)) for t in range(8))
assert all(gg(t,2,k,i)==0 for t in range(8) for k in range(3) for i in range(60000))
assert bad(19,0,0,0)==0
assert -1473.5663<=show(en-ec-2*ct) #LO
def bd(p:Nat,q:Nat)->Real:
    return sum((bx(p,k)-bx(q,k))**2 for k in range(3))
@table(289,289)
def bs(p:Nat,q:Nat)->Real:
    return ov(ba(p),ba(q),bd(p,q))
@table(289,289)
def bw(p:Nat,q:Nat)->Real:
    return 1/(ba(p)+ba(q))
@table(289,289,3)
def bm(p:Nat,q:Nat,k:Nat)->Real:
    return (ba(p)*bx(p,k)+ba(q)*bx(q,k))/(ba(p)+ba(q))
@table(74,289)
def sc(i:Nat,p:Nat)->Real:
    return sum(bs(p,q)*bc(i,q) for q in range(289))
@table(74,74)
def gm(i:Nat,j:Nat)->Real:
    return sum(bc(i,p)*sc(j,p) for p in range(289))
@table(74,74)
def gs(i:Nat,p:Nat)->Real:
    return (1 if i==p else 0)-sum((sum(gs(j,q)*gm(q,i) for q in range(74))/sum(gs(j,q)*gm(q,j) for q in range(74))*gs(j,p) if j<i else 0) for j in range(74))
@table(74,289)
def oc(i:Nat,p:Nat)->Real:
    return sum(gs(i,j)*bc(j,p) for j in range(74))
@table(74)
def onr(i:Nat)->Real:
    return sum(oc(i,p)*oc(i,q)*bs(p,q) for p in range(289) for q in range(289))
@table(74,289)
def cc(i:Nat,p:Nat)->Real:
    return oc(i,p)/sqrt(onr(i))
@table(289,289)
def dm(p:Nat,q:Nat)->Real:
    return sum(cc(i,p)*cc(i,q) for i in range(74))
def cou(w:Real,d:Real)->Real:
    return erf(sqrt(d/w))/sqrt(d) if 0.00000001<d else 2/sqrt(pi)*(boys(0,d/w)/sqrt(w))
def one(p:Nat,q:Nat)->Real:
    m=ba(p)*ba(q)/(ba(p)+ba(q))
    return bs(p,q)*(m*(3-2*m*bd(p,q))-sum(nz(ty(i))*cou(bw(p,q),sum((bm(p,q,k)-nuc(i,k))**2 for k in range(3))) for i in range(36)))
def eri(p:Nat,q:Nat,r:Nat,s:Nat)->Real:
    return bs(p,q)*bs(r,s)*cou(bw(p,q)+bw(r,s),sum((bm(p,q,k)-bm(r,s,k))**2 for k in range(3)))
def wt(p:Nat,q:Nat)->Nat:
    return 1 if p==q else 2
def blk(p:Nat,r:Nat)->Real:
    return sum(wt(p,q)*sum(wt(r,s)*((4*dm(p,q)*dm(r,s)-dm(p,r)*dm(q,s)-dm(p,s)*dm(q,r))*eri(p,q,r,s)) for s in range(r+1)) for q in range(p+1))
assert all(0<ba(p) for p in range(289))
assert all(0<onr(i) for i in range(74))
assert show(en+2*sum(dm(p,q)*one(p,q) for p in range(289) for q in range(289))+sum(wt(p,r)*blk(p,r) for p in range(289) for r in range(p+1))/2)< -1267.445
```

The certificate's arrays, by value or by size: nz = [1, 1, 6, 6, 7, 8, 8, 16]; ty = [2, 7, 2, 2, 2, 4, 3, 5, 2, 4, 2, 2, 3, 5, 6, 3, 5, 6, 0, 0, 0, 0, 0, 0, 0, 0, 1, 0, 1, 1, 0, 0, 0, 0, 1, 1]; nx: 36 × 3; tc: 8 × 32; kn: 32; ks: 32; ka: 39; kc: 39; sq0: 8 × 39 × 2; sg: 8 × 39 × 2; dl: 8; gd: 8 × 3 × 3 × 3001; wd: 8 × 3 × 10 × 60000; ba: 289; bx: 289 × 3; bc: 74 × 289.

The calls to `show` printed:

```text
[-1473.166121307346187574439 +/- 6.94e-12]
[-1267.469597431467598136479 +/- 7.53e-3]
```

## Proof

Comments that start with `-->` or `/->` are Lean's own output: what is new in the first goal and its hypotheses before the next tactic, apart from very long entries. In them, … is a subterm that hasn't changed since that goal or hypothesis was last shown.

```lean
noncomputable section
open MeasureTheory Numerics Finset Real

section
variable {α ι : Type*} [MeasureSpace α] {f g : α → ℝ} {a b : ℝ}
def HI (f : α → ℝ) (a : ℝ) : Prop := Integrable f ∧ ∫ x, f x = a
lemma HI.add (h : HI f a) (k : HI g b) : HI (fun x => f x+g x) (a+b) := ⟨h.1.add k.1, by rw [integral_add h.1 k.1,h.2,k.2]⟩
lemma HI.sub (h : HI f a) (k : HI g b) : HI (fun x => f x-g x) (a-b) := ⟨h.1.sub k.1, by rw [integral_sub h.1 k.1,h.2,k.2]⟩
lemma HI.mul (h : HI f a) (c : ℝ) : HI (fun x => c*f x) (c*a) := ⟨h.1.const_mul c, by rw [integral_const_mul,h.2]⟩
lemma HI.sum (s : Finset ι) {f : ι → α → ℝ} {a : ι → ℝ} (h : ∀ i∈s, HI (f i) (a i)) : HI (fun x => ∑ i∈s,f i x) (∑ i∈s,a i) := …  -- left out, as it's much like another proof
lemma HI.cg (h : HI f a) (e : ∀ x, g x=f x) (k : b=a) : HI g b := by rwa [funext e,k]
lemma HI.of (h : Integrable f) : HI f (∫ x,f x) := ⟨h,rfl⟩
lemma HI.pos (h : HI f a) (k : ∀ x, 0≤f x) : 0≤a := h.2 ▸ integral_nonneg k
lemma HI.mp {β : Type*} [MeasureSpace β] {e : β → α} (h : HI f a) (m : MeasurePreserving e) : HI (fun x => f (e x)) a :=
  ⟨m.integrable_comp_of_integrable h.1, by rw [← integral_map m.aemeasurable (by rw [m.map_eq]; exact h.1.1),m.map_eq,h.2]⟩
end
lemma nsq (x : Space) : ‖x‖^2=x 0^2+x 1^2+x 2^2 := by simp [EuclideanSpace.norm_sq_eq,Fin.sum_univ_three]
def ga (a : ℝ) (P x : Space) := exp (-a*‖x-P‖^2)
def mid (a b : ℝ) (P Q : Space) : Space := (a+b)⁻¹ • (a • P+b • Q)
lemma ga_int {a : ℝ} (h : 0<a) (P) : HI (ga a P) (√(π/a)^3) := by
  have : ∫ x,ga a P x=√(π/a)^3 := by
    unfold ga
    rw [integral_sub_right_eq_self (fun x : Space => exp (-a*‖x‖^2)),GaussianFourier.integral_rexp_neg_mul_sq_norm h,sqrt_eq_rpow,← rpow_natCast,← rpow_mul (by positivity)]
    norm_num
  exact ⟨.of_integral_ne_zero (by rw [this]; positivity),this⟩
lemma ga_mul {a b : ℝ} (h : 0<a+b) (P Q x) : ga a P x*ga b Q x=exp (-(a*b/(a+b))*‖P-Q‖^2)*ga (a+b) (mid a b P Q) x := by
  simp only [ga,← exp_add,nsq,mid]; congr 1; simp; field_simp; ring
lemma ga_ov {a b : ℝ} (h : 0<a+b) (P Q) : HI (fun x => ga a P x*ga b Q x) (ov a b (‖P-Q‖^2)) :=
  ((ga_int h _).mul _).cg (ga_mul h P Q) (mul_comm _ _)
abbrev Cf (n : ℕ) := Fin n → Space
lemma mp1 {n} (i : Fin (n+1)) : MeasurePreserving (fun x : Cf (n+1) => (x i,fun k => x (i.succAbove k))) := volume_preserving_piFinSuccAbove (fun _ => Space) i
lemma mp2 {n} (i : Fin (n+1)) : MeasurePreserving (fun p : Space × Cf n => (i.insertNth p.1 p.2 : Cf (n+1))) := (volume_preserving_piFinSuccAbove (fun _ => Space) i).symm
lemma HI.pr {α β : Type*} [MeasureSpace α] [MeasureSpace β] [SigmaFinite (volume : Measure α)] [SigmaFinite (volume : Measure β)] {f : α → ℝ} {g : β → ℝ} {a b} (h : HI f a) (k : HI g b) : HI (fun p : α×β => f p.1*g p.2) (a*b) :=
  ⟨h.1.mul_prod k.1, by rw [← h.2,← k.2]; exact integral_prod_mul f g⟩
lemma HI.pi {n} {f : Fin n → Space → ℝ} {a : Fin n → ℝ} (h : ∀ i, HI (f i) (a i)) : HI (fun x : Cf n => ∏ i,f i (x i)) (∏ i,a i) := …  -- left out, as it's much like another proof
lemma body1 {n} {f : Fin n → Space → ℝ} {a : Fin n → ℝ} (h : ∀ i, HI (f i) (a i)) (i : Fin n) {g : Space → ℝ} {b} (k : HI g b) :
    HI (fun x : Cf n => g (x i)*∏ j∈univ.erase i,f j (x j)) (b*∏ j∈univ.erase i,a j) := by
  refine (HI.pi (f:=fun j => if j=i then g else f j) (a:=fun j => if j=i then b else a j) fun j => by split_ifs; exacts [k,h j]).cg (fun x => ?_) ?_ <;>
  · rw [← mul_prod_erase univ _ (mem_univ i)]; simp only [if_true]; congr 1; exact prod_congr rfl fun j hj => by simp [ne_of_mem_erase hj]
lemma body2 {n} {f : Fin (n+2) → Space → ℝ} {a : Fin (n+2) → ℝ} (h : ∀ i, HI (f i) (a i)) {i j} (e : j≠i) {b} (k : HI (fun p : Space×Space => f i p.1*f j p.2/‖p.1-p.2‖) b) :
    HI (fun x : Cf (n+2) => (∏ l,f l (x l))/‖x i-x j‖) (b*∏ l,if l=i ∨ l=j then 1 else a l) := …  -- left out, as it's much like another proof
lemma inv_split : ∃ k : Space → ℝ, Integrable k ∧ ∀ x, 0≤k x ∧ ‖x‖⁻¹≤1+k x := …  -- left out, as it's proved elsewhere
lemma cint1 {f : Space → ℝ} (h : Integrable f) (b : ∀ x, |f x|≤1) (P : Space) : Integrable fun x => f x/‖x-P‖ := by
  obtain ⟨k,i,c⟩ := inv_split
  --> k : Space → ℝ;  i : Integrable k volume;  c : ∀ (x : Space), 0 ≤ k x ∧ ‖x‖⁻¹ ≤ 1 + k x
  refine (h.abs.add (i.comp_sub_right P)).mono' (h.aemeasurable.div (by fun_prop)).aestronglyMeasurable (.of_forall fun x => ?_)
  --> x : Space  ⊢ ‖f x / ‖x - P‖‖ ≤ ((fun a => |f a|) + fun t => k (t - P)) x
  simp [div_eq_mul_inv]; /-> ⊢ |f x| * ‖x - P‖⁻¹ ≤ |f x| + k (x - P) -/ nlinarith [c (x-P),b x,abs_nonneg (f x)]
lemma cint2 {f g : Space → ℝ} (h : Integrable f) (h' : Integrable g) (b : ∀ x, |f x|≤1) : Integrable fun p : Space×Space => f p.1*g p.2/‖p.1-p.2‖ := by
  obtain ⟨k,i,c⟩ := inv_split
  --> k : Space → ℝ;  i : Integrable k volume;  c : ∀ (x : Space), 0 ≤ k x ∧ ‖x‖⁻¹ ≤ 1 + k x
  refine ((h.abs.mul_prod h'.abs).add (h'.abs.convolution_integrand (ContinuousLinearMap.mul ℝ ℝ) i)).mono' ((h.mul_prod h').aemeasurable.div (by fun_prop)).aestronglyMeasurable (.of_forall fun ⟨x,P⟩ => ?_)
  --> x✝ : Space × Space;  x P : Space
  --> ⊢ ‖f (x, P).1 * g (x, P).2 / ‖(x, P).1 - (x, P).2‖‖ ≤ ((fun z => |f z.1| * |g z.2|) + fun p => ((ContinuousLinearMap.mul ℝ ℝ) |g p.2|) (k (p.1 - p.2))) (x, P)
  have : |f x| *‖x-P‖⁻¹≤|f x|+k (x-P) := by nlinarith [c (x-P),b x,abs_nonneg (f x)]
  simp [div_eq_mul_inv]; /-> ⊢ |f x| * |g P| * ‖x - P‖⁻¹ ≤ |f x| * |g P| + |g P| * k (x - P) -/ nlinarith [abs_nonneg (g P)]
lemma cs_int {n} {F : Cf (n+2) → ℝ} (c : Continuous F) (s : HasCompactSupport F) (i) :
    (∀ P, Integrable fun x => F x/‖x i-P‖) ∧ ∀ j, j≠i → Integrable fun x => F x/‖x i-x j‖ := by
  obtain ⟨C,hC⟩ := c.bounded_above_of_compact_support s
  --> C : ℝ;  hC : ∀ (x : Cf (n + 2)), ‖F x‖ ≤ C
  obtain ⟨R,hR⟩ := s.isCompact.isBounded.exists_norm_le
  --> R : ℝ;  hR : ∀ x ∈ tsupport F, ‖x‖ ≤ R
  let f : Space → ℝ := (Metric.closedBall 0 R).indicator fun _ => 1
  have fi : Integrable f := (continuous_const.continuousOn.integrableOn_compact (isCompact_closedBall _ _)).integrable_indicator measurableSet_closedBall
  have fb x : |f x|≤1 := by by_cases h : ‖x‖≤R <;> simp [f,h]
  have e x : F x=F x*∏ l,f (x l) := by
    by_cases h : F x=0; /-> h : F x = 0 -/ · simp [h]
    --> h : ¬F x = 0
    have this l := (norm_le_pi_norm x l).trans (hR x (subset_tsupport _ h))
    --> this : ∀ (l : Fin (n + 2)), ‖x l‖ ≤ R
    simp [f,this]
  constructor
  --> ⊢ ∀ (P : Space), Integrable (fun x => F x / ‖x i - P‖) volume
  · intro P
    --> P : Space
    refine ((body1 (fun _ => .of fi) i (.of (cint1 fi fb P))).1.bdd_mul c.aestronglyMeasurable (.of_forall hC)).congr (.of_forall fun x => ?_)
    --> x : Cf (n + 2)
    --> ⊢ (fun x => F x * (f (x i) / ‖x i - P‖ * ∏ j ∈ univ.erase i, f (x j))) x = (fun x => F x / ‖x i - P‖) x
    have := e x; rw [← mul_prod_erase univ _ (mem_univ i)] at this
    --> this : F x = F x * (f (x i) * ∏ x_1 ∈ univ.erase i, f (x x_1))
    dsimp only; /-> ⊢ F x * (f (x i) / ‖x i - P‖ * ∏ j ∈ univ.erase i, f (x j)) = F x / ‖x i - P‖ -/ linear_combination -this/‖x i-P‖
  --> ⊢ ∀ (j : Fin (n + 2)), j ≠ i → Integrable (fun x => F x / ‖x i - x j‖) volume
  · intro j hj
    --> j : Fin (n + 2);  hj : j ≠ i
    refine ((body2 (fun _ => .of fi) hj (.of (cint2 fi fi fb))).1.bdd_mul c.aestronglyMeasurable (.of_forall hC)).congr (.of_forall fun x => ?_)
    --> x : Cf (n + 2)  ⊢ (fun x => F x * ((∏ l, f (x l)) / ‖x i - x j‖)) x = (fun x => F x / ‖x i - x j‖) x
    dsimp only; /-> ⊢ F x * ((∏ l, f (x l)) / ‖x i - x j‖) = F x / ‖x i - x j‖ -/ linear_combination -(e x)/‖x i-x j‖
open Function in
def sw {n} (i : Fin n) (p : Cf n × Space) : Cf n × Space := (update p.1 i p.2,p.1 i)
lemma sw_mp {n} (i : Fin (n+1)) : MeasurePreserving (sw i) := by
  have I := MeasurePreserving.id (volume : Measure Space)
  --> I : MeasurePreserving id volume volume
  have := (((mp2 i).comp Measure.measurePreserving_swap).prod I).comp (Measure.measurePreserving_swap.comp ((measurePreserving_prodAssoc volume volume volume).comp ((mp1 i).prod I)))
  --> this : MeasurePreserving (Prod.map ((fun p => i.insertNth p.1 p.2) ∘ Prod.swap) id ∘ Prod.swap ∘ ⇑MeasurableEquiv.prodAssoc ∘ Prod.map (fun x => (x i, fun k => x (i.succAbove k))) id) (volume.prod volume) (volume.prod volume)
  convert! this using 1
  --> ⊢ sw i = Prod.map ((fun p => i.insertNth p.1 p.2) ∘ Prod.swap) id ∘ Prod.swap ∘ ⇑MeasurableEquiv.prodAssoc ∘ Prod.map (fun x => (x i, fun k => x (i.succAbove k))) id
  funext p; /-> p : Cf (n + 1) × Space  ⊢ sw i p = (… ∘ …) p -/ exact Prod.ext (Fin.insertNth_removeNth (α:=fun _ => Space) i p.2 p.1).symm rfl
lemma slice {n} (i : Fin (n+1)) {F : Cf (n+1) → ℝ} {a} (h : HI F a) (k : ∀ x, Integrable (fun y => F (Function.update x i y)) → 0≤∫ y,F (Function.update x i y)) : 0≤a := by
  have H := h.mp (mp2 i)
  --> H : HI (fun x => F (i.insertNth x.1 x.2)) a
  rw [← H.2,Measure.volume_eq_prod,integral_prod_symm _ H.1]
  --> ⊢ 0 ≤ ∫ (y : Cf n) (x : Space), F (i.insertNth (x, y).1 (x, y).2)
  refine integral_nonneg_of_ae (H.1.prod_left_ae.mono fun x hx => ?_)
  --> x : Cf n;  hx : Integrable (fun x_1 => F (i.insertNth (x_1, x).1 (x_1, x).2)) volume
  --> ⊢ 0 x ≤ (fun y => ∫ (x : Space), F (i.insertNth (x, y).1 (x, y).2)) x
  have := k (i.insertNth 0 x)
  --> this : Integrable (fun y => F (Function.update (i.insertNth 0 x) i y)) volume → 0 ≤ ∫ (y : Space), F (Function.update (i.insertNth 0 x) i y)
  simp only [Fin.update_insertNth] at this; /-> this : Integrable (fun y => F (i.insertNth y x)) volume → 0 ≤ ∫ (y : Space), F (i.insertNth y x) -/ exact this hx
lemma ae_ne' {n} (i j : Fin (n+1)) (h : j≠i) : ∀ᵐ x : Cf (n+1), x i≠x j := by
  let S : Submodule ℝ (Cf (n+1)) := LinearMap.eqLocus (LinearMap.proj i) (LinearMap.proj j)
  have := Measure.addHaar_submodule volume S (fun e => by
    obtain ⟨v,hv⟩ := exists_ne (0:Space)
    have : Pi.single i v∈S := e ▸ trivial
    simp [S,h,hv] at this)
  exact measure_eq_zero_iff_ae_notMem.1 this
def occ {n} (ψ : Cf n → ℝ) (f : Space → ℝ) (i : Fin n) (x : Cf n) := f (x i)*ψ x*∫ y,f y*ψ (Function.update x i y)
lemma pauli1 {n} {ψ : Cf (n+1) → ℝ} {f : Space → ℝ} (hψ : MemLp ψ 2) (hf : MemLp f 2) (N : ∫ x,ψ x^2=1) (s : Finset (Fin (n+1)))
    (A : ∀ i∈s,∀ j∈s,i≠j → ∀ x,ψ (x ∘ Equiv.swap i j)= -ψ x) : (∀ i, Integrable (occ ψ f i)) ∧ ∑ i∈s,∫ x,occ ψ f i x ≤ ∫ y,f y^2 := by
  let T (p : Cf (n+1)×Space) := ψ p.1*f p.2
  have h0 : HI (fun p => T p^2) (∫ y,f y^2) := ((HI.of hψ.integrable_sq).pr (.of hf.integrable_sq)).cg (fun p => mul_pow _ _ _) (by simp [N])
  have L : MemLp T 2 := (memLp_two_iff_integrable_sq (hψ.1.comp_fst.mul hf.1.comp_snd)).2 h0.1
  have I i : Integrable fun p => T p*T (sw i p) := L.integrable_mul (L.comp_measurePreserving (sw_mp i))
  have e i : occ ψ f i=fun x => ∫ y,T (x,y)*T (sw i (x,y)) := by
    funext x; rw [occ,← integral_const_mul]; congr 1; funext y; simp only [T,sw]; /-> x : Cf (n + 1);  y : Space  ⊢ f (x i) * ψ x * (f y * ψ (Function.update x i y)) = ψ x * f y * (ψ (Function.update x i y) * f (x i)) -/ ring
  let m i := ∫ x,occ ψ f i x
  have h1 i : HI (fun p => T p*T (sw i p)) (m i) := ⟨I i,by simp only [m,e]; /-> i : Fin (n + 1)  ⊢ ∫ (x : Cf (n + 1) × Space), T x * T (sw i x) = ∫ (x : Cf (n + 1)) (y : Space), T (x, y) * T (sw i (x, y)) -/ exact integral_prod _ (I i)⟩
  refine ⟨fun i => by rw [e]; exact (I i).integral_prod_left,?_⟩
  --> ⊢ ∑ i ∈ s, ∫ (x : Cf (n + 1)), occ ψ f i x ≤ ∫ (y : Space), f y ^ 2
  generalize (∫ y,f y^2)=F at *
  --> F : ℝ;  h0 : HI (fun p => T p ^ 2) F  ⊢ ∑ i ∈ s, ∫ (x : Cf (n + 1)), occ ψ f i x ≤ F
  have h2 i (hi : i∈s) j (hj : j∈s) : HI (fun p => T (sw i p)*T (sw j p)) ((if i=j then F+m j else 0)-m j) := by
    by_cases h : i=j
    --> h : i = j
    · subst h; /-> hj : i ∈ s  ⊢ HI (fun p => T (sw i p) * T (sw i p)) ((if i = i then F + m i else 0) - m i) -/ exact (h0.mp (sw_mp i)).cg (fun _ => (sq _).symm) (by simp)
    --> h : ¬i = j
    refine (((h1 j).mp (sw_mp i)).mul (-1)).cg (fun ⟨x,y⟩ => ?_) (by simp [h])
    --> x✝ : Cf (n + 1) × Space;  x : Cf (n + 1);  y : Space
    --> ⊢ T (sw i (x, y)) * T (sw j (x, y)) = -1 * (T (sw i (x, y)) * T (sw j (sw i (x, y))))
    have : Function.update (Function.update x i y) j (x i)=Function.update x j y ∘ Equiv.swap i j := by
      funext k; simp only [Function.comp,Function.update_apply,Equiv.swap_apply_def]; /-> k : Fin (n + 1)  ⊢ (if k = j then x i else if k = i then y else x k) = if (if k = i then j else if k = j then i else k) = j then y else x (if k = i then j else if k = j then i else k) -/ grind
    simp [T,sw,this,A i hi j hj h,Ne.symm h]
  have := ((h0.sub ((HI.sum s fun i _ => h1 i).mul 2)).add (HI.sum s fun i hi => HI.sum s (h2 i hi))).pos fun p => by
    --> p : Cf (n + 1) × Space
    --> ⊢ 0 ≤ T p ^ 2 - 2 * ∑ i ∈ s, T p * T (sw i p) + ∑ i ∈ s, ∑ i_1 ∈ s, T (sw i p) * T (sw i_1 p)
    simp only [← mul_sum,← sum_mul]; /-> ⊢ 0 ≤ T p ^ 2 - 2 * (T p * ∑ i ∈ s, T (sw i p)) + (∑ i ∈ s, T (sw i p)) * ∑ i ∈ s, T (sw i p) -/ nlinarith [sq_nonneg (T p-∑ i∈s,T (sw i p))]
  --> this : 0 ≤ F - 2 * ∑ i ∈ s, m i + ∑ i ∈ s, ∑ i_1 ∈ s, ((if i = i_1 then F + m i_1 else 0) - m i_1)
  simp +contextual [sum_add_distrib] at this
  --> this : 0 ≤ F - 2 * ∑ i ∈ s, m i + (↑(#s) * F + ∑ i ∈ s, m i - ↑(#s) * ∑ i ∈ s, m i)
  change ∑ i∈s,m i≤F
  by_contra! h; /-> h : F < ∑ i ∈ s, m i  ⊢ False -/ nlinarith [Nat.cast_nonneg (α:=ℝ) s.card]
lemma pauli2 {n u} {ψ : Cf (n+1) → ℝ} {f : Space → ℝ} (hψ : MemLp ψ 2) (hf : MemLp f 2) (N : ∫ x,ψ x^2=1) (A : Pauli u ψ) :
    (∀ i, Integrable (occ ψ f i)) ∧ ∑ i,∫ x,occ ψ f i x ≤ 2*∫ y,f y^2 := by
  have a := pauli1 hψ hf N (univ.filter fun i => i.val<u) fun i hi j hj h => A i j h (by grind)
  --> a : (∀ (i : Fin (n + 1)), Integrable (occ ψ f i) volume) ∧ ∑ i with ↑i < u, ∫ (x : Cf (n + 1)), occ ψ f i x ≤ ∫ (y : Space), f y ^ 2
  have b := pauli1 hψ hf N (univ.filter fun i => ¬i.val<u) fun i hi j hj h => A i j h (by grind)
  --> b : (∀ (i : Fin (n + 1)), Integrable (occ ψ f i) volume) ∧ ∑ i with ¬↑i < u, ∫ (x : Cf (n + 1)), occ ψ f i x ≤ ∫ (y : Space), f y ^ 2
  refine ⟨a.1,?_⟩
  --> ⊢ ∑ i, ∫ (x : Cf (n + 1)), occ ψ f i x ≤ 2 * ∫ (y : Space), f y ^ 2
  rw [← sum_filter_add_sum_filter_not univ fun i : Fin (n+1) => i.val<u]; /-> ⊢ (∑ x with ↑x < u, ∫ (x_1 : Cf (n + 1)), occ ψ f x x_1) + ∑ x with ¬↑x < u, ∫ (x_1 : Cf (n + 1)), occ ψ f x x_1 ≤ 2 * ∫ (y : Space), f y ^ 2 -/ linarith [a.2,b.2]
def Rn (i : ℕ) : Space := !₂[nuc i 0,nuc i 1,nuc i 2]
def Zn (i : ℕ) : ℝ := nz (ty i)
lemma nd_eq (i j) : ‖Rn i-Rn j‖^2=nd i j := by simp [nsq,Rn,nd,sum_range_succ]
def Vt (x : Cf 148) := ∑ i,((∑ j∈Iio i,1/‖x i-x j‖)-∑ A∈range 36,Zn A/‖x i-Rn A‖)+en
def Mol : Particles 148 := ⟨fun _ => 1,Vt,Pauli 74⟩
abbrev ek (k : Fin 3) : Space := EuclideanSpace.single k 1
lemma pairs {n} (f : Fin n → Fin n → ℝ) (h : ∀ i j,f i j=f j i) : ∑ i,∑ j,f i j=2*∑ i,∑ j∈Iio i,f i j+∑ i,f i i := …  -- left out, as it's much like another proof
end
noncomputable section
open MeasureTheory Numerics Finset Real
abbrev Sp := Metric.sphere (0:Space) 1
abbrev sm : Measure Sp := (volume : Measure Space).toSphere
lemma sint {f : Sp → ℝ} (h : Continuous f) : Integrable f sm := h.integrable_of_hasCompactSupport (.of_compactSpace _)
lemma sp1 (x : Sp) : x.1 0^2+x.1 1^2+x.1 2^2=1 := by
  have := EuclideanSpace.norm_sq_eq x.1
  simpa [Fin.sum_univ_three] using this.symm
lemma scont {F : ℝ → Sp → ℝ} (h : Continuous fun p : ℝ×Sp => F p.1 p.2) : Continuous fun t => ∫ x,F t x ∂sm := by
  simpa using continuous_parametric_integral_of_continuous (μ:=sm) (f:=F) h isCompact_univ
lemma sder {F G : ℝ → Sp → ℝ} (h : ∀ t,Continuous (F t)) (c : Continuous fun p : ℝ×Sp => G p.1 p.2) (d : ∀ t x,HasDerivAt (F · x) (G t x) t) (t) : HasDerivAt (fun t => ∫ x,F t x ∂sm) (∫ x,G t x ∂sm) t := …  -- left out, as it's proved elsewhere
lemma sinv (e : Space ≃ₗᵢ[ℝ] Space) {f : Space → ℝ} (c : Continuous f) : ∫ x,f (e x) ∂sm=∫ x,f x ∂sm := …  -- left out, as it's proved elsewhere
def vf (k : Fin 3) (x : Space) : Space := x (k+1) • EuclideanSpace.single (k+2) 1-x (k+2) • EuclideanSpace.single (k+1) 1
def Lo (k : Fin 3) (f : Space → ℝ) (x : Space) := fderiv ℝ f x (vf k x)
lemma Lo_c (k) {f} (h : ContDiff ℝ 1 f) : Continuous (Lo k f) := by
  have := h.continuous_fderiv (by simp); unfold Lo vf; fun_prop
lemma Lo_int (k) {f} (h : ContDiff ℝ 1 f) : ∫ x,Lo k f x ∂sm=0 := by
  let R (t : ℝ) (x : Space) := x+sin t • vf k x+(1-cos t) • vf k (vf k x)
  have c := h.continuous; have c' := h.continuous_fderiv (by simp)
  --> c : Continuous f;  c' : Continuous (fderiv ℝ f)
  have vc : Continuous (vf k) := by unfold vf; /-> ⊢ Continuous fun x => x.ofLp (k + 1) • EuclideanSpace.single (k + 2) 1 - x.ofLp (k + 2) • EuclideanSpace.single (k + 1) 1 -/ fun_prop
  have e t : ∫ x,f (R t x) ∂sm=∫ x,f x ∂sm := by
    have a x y : vf k (x+y)=vf k x+vf k y := by simp [vf]; /-> ⊢ (x.ofLp (k + 1) + y.ofLp (k + 1)) • EuclideanSpace.single (k + 2) 1 - (x.ofLp (k + 2) + y.ofLp (k + 2)) • EuclideanSpace.single (k + 1) 1 = x.ofLp (k + 1) • EuclideanSpace.single (k + 2) 1 - x.ofLp (k + 2) • EuclideanSpace.single (k + 1) 1 + (y.ofLp (k + 1) • EuclideanSpace.single (k + 2) 1 - y.ofLp (k + 2) • EuclideanSpace.single (k + 1) 1) -/ module
    have b (r : ℝ) x : vf k (r • x)=r • vf k x := by simp [vf]; /-> ⊢ (r * x.ofLp (k + 1)) • EuclideanSpace.single (k + 2) 1 - (r * x.ofLp (k + 2)) • EuclideanSpace.single (k + 1) 1 = r • (x.ofLp (k + 1) • EuclideanSpace.single (k + 2) 1 - x.ofLp (k + 2) • EuclideanSpace.single (k + 1) 1) -/ module
    let l : Space →ₗ[ℝ] Space := ⟨⟨R t,fun x y => by simp only [R,a]; module⟩,fun r x => by simp only [R,b,RingHom.id_apply]; /-> r : ℝ;  x : Space  ⊢ r • x + sin t • r • vf k x + (1 - cos t) • r • vf k (vf k x) = r • (x + sin t • vf k x + (1 - cos t) • vf k (vf k x)) -/ module⟩
    refine sinv (LinearIsometry.toLinearIsometryEquiv ⟨l,fun x => ?_⟩ rfl) c
    --> x : Space  ⊢ ‖l x‖ = ‖x‖
    change ‖R t x‖=_
    --> ⊢ ‖R t x‖ = ‖x‖
    rw [EuclideanSpace.norm_eq,EuclideanSpace.norm_eq]; congr 1
    --> ⊢ ∑ i, ‖(R t x).ofLp i‖ ^ 2 = ∑ i, ‖x.ofLp i‖ ^ 2
    have := sin_sq_add_cos_sq t
    --> this : sin t ^ 2 + cos t ^ 2 = 1
    clear l a b
    fin_cases k <;> simp [R,vf,Fin.sum_univ_three] <;> grind
  have := sder (F:=fun t x => f (R t x)) (G:=fun t x => fderiv ℝ f (R t x) (cos t • vf k x+sin t • vf k (vf k x))) (by intro t; fun_prop) (by fun_prop) (fun t x => by
    --> t : ℝ;  x : ↑Sp
    --> ⊢ HasDerivAt (fun x_1 => f (R x_1 ↑x)) ((fderiv ℝ f (R t ↑x)) (cos t • vf k ↑x + sin t • vf k (vf k ↑x))) t
    refine (h.differentiable (by simp) _).hasFDerivAt.comp_hasDerivAt t ?_
    --> ⊢ HasDerivAt (fun x_1 => R x_1 ↑x) (cos t • vf k ↑x + sin t • vf k (vf k ↑x)) t
    simpa using (((hasDerivAt_sin t).smul_const (vf k x)).const_add x.1).fun_add (((hasDerivAt_cos t).const_sub 1).smul_const (vf k (vf k x)))) 0
  --> this : HasDerivAt (fun t => ∫ (x : ↑Sp), f (R t ↑x) ∂sm) (∫ (x : ↑Sp), (fderiv ℝ f (R 0 ↑x)) (cos 0 • vf k ↑x + sin 0 • vf k (vf k ↑x)) ∂sm) 0
  simp only [e] at this
  --> this : HasDerivAt (fun t => ∫ (x : ↑Sp), f ↑x ∂sm) … 0
  simpa [R,Lo] using this.unique (hasDerivAt_const _ _)
abbrev CS := C(Sp,ℝ)
def BB : CS →ₗ[ℝ] CS →ₗ[ℝ] ℝ := LinearMap.mk₂ ℝ (fun f g => ∫ x,f x*g x ∂sm)
  (by intros; simp [add_mul]; /-> m₁✝ m₂✝ n✝ : CS  ⊢ ∫ (x : ↑Sp), m₁✝ x * n✝ x + m₂✝ x * n✝ x ∂sm = ∫ (x : ↑Sp), m₁✝ x * n✝ x ∂sm + ∫ (x : ↑Sp), m₂✝ x * n✝ x ∂sm -/ apply integral_add <;> exact sint (by fun_prop))
  (by intros; /-> c✝ : ℝ;  m✝ n✝ : CS  ⊢ ∫ (x : ↑Sp), (c✝ • m✝) x * n✝ x ∂sm = c✝ • ∫ (x : ↑Sp), m✝ x * n✝ x ∂sm -/ simp [mul_assoc,integral_const_mul])
  (by intros; simp [mul_add]; /-> m✝ n₁✝ n₂✝ : CS  ⊢ ∫ (x : ↑Sp), m✝ x * n₁✝ x + m✝ x * n₂✝ x ∂sm = ∫ (x : ↑Sp), m✝ x * n₁✝ x ∂sm + ∫ (x : ↑Sp), m✝ x * n₂✝ x ∂sm -/ apply integral_add <;> exact sint (by fun_prop))
  (by intro c _ _; /-> c : ℝ;  m✝ n✝ : CS  ⊢ ∫ (x : ↑Sp), m✝ x * (c • n✝) x ∂sm = c • ∫ (x : ↑Sp), m✝ x * n✝ x ∂sm -/ simp [mul_left_comm _ c,integral_const_mul])
lemma BB_eq (f g) : BB f g=∫ x,f x*g x ∂sm := rfl
lemma BB_s (f g) : BB f g=BB g f := by simp [BB_eq,mul_comm]
lemma BB_p (f) : 0≤BB f f := integral_nonneg fun _ => mul_self_nonneg _
lemma BB_sub (f g) : BB (f-g) (f-g)=BB f f-2*BB f g+BB g g := by simp [BB_s g f]; /-> ⊢ (BB f) f - (BB f) g - ((BB f) g - (BB g) g) = (BB f) f - 2 * (BB f) g + (BB g) g -/ ring
lemma BB_orth {ι} (s : Finset ι) (p : ι → CS) (h : ∀ i j,i≠j → BB (p i) (p j)=0) {i} (hi : i∈s) : BB (∑ j∈s,p j) (p i)=BB (p i) (p i) := by
  rw [BB_s,map_sum]; /-> ⊢ ∑ x ∈ s, (BB (p i)) (p x) = (BB (p i)) (p i) -/ exact sum_eq_single_of_mem i hi fun j _ e => h _ _ e.symm
def rs (f : Space → ℝ) (h : Continuous f) : CS := ⟨fun x => f x,by fun_prop⟩
lemma ibp (k) {f g} (a : ContDiff ℝ 1 f) (b : ContDiff ℝ 1 g) : BB (rs _ (Lo_c k a)) (rs g b.continuous)= -BB (rs f a.continuous) (rs _ (Lo_c k b)) := by
  rw [eq_neg_iff_add_eq_zero,BB_eq,BB_eq,← integral_add (sint (by fun_prop)) (sint (by fun_prop)),← Lo_int k (a.mul b)]
  --> ⊢ ∫ (a_1 : ↑Sp), (rs (Lo k f) ⋯) a_1 * (rs g ⋯) a_1 + (rs f ⋯) a_1 * (rs (Lo k g) ⋯) a_1 ∂sm = ∫ (x : ↑Sp), Lo k (fun x => f x * g x) ↑x ∂sm
  congr 1; funext x
  --> x : ↑Sp
  --> ⊢ (rs (Lo k f) ⋯) x * (rs g ⋯) x + (rs f ⋯) x * (rs (Lo k g) ⋯) x = Lo k (fun x => f x * g x) ↑x
  simp [rs,Lo,fderiv_fun_mul (a.differentiable (by simp) x) (b.differentiable (by simp) x)]; /-> ⊢ (fderiv ℝ f ↑x) (vf k ↑x) * g ↑x + f ↑x * (fderiv ℝ g ↑x) (vf k ↑x) = f ↑x * (fderiv ℝ g ↑x) (vf k ↑x) + g ↑x * (fderiv ℝ f ↑x) (vf k ↑x) -/ ring
section
open MvPolynomial
abbrev Po := MvPolynomial (Fin 3) ℝ
def ev (p : Po) (x : Space) : ℝ := eval (fun i => x i) p
lemma ev_c (p) : ContDiff ℝ 1 (ev p) := by
  unfold ev
  induction p using MvPolynomial.induction_on <;> simp <;> fun_prop
def EV : Po →ₐ[ℝ] CS := aeval fun i => ⟨fun x => x.1 i,by fun_prop⟩
lemma EV_a (p x) : EV p x=ev p x := by
  induction p using MvPolynomial.induction_on <;> simp_all [EV,ev]
lemma EV_e (p) : rs _ (ev_c p).continuous=EV p := by ext x; /-> x : ↑Sp  ⊢ (rs (ev p) ⋯) x = (EV p) x -/ exact (EV_a p x).symm
def LP (k : Fin 3) : Derivation ℝ Po Po := (X (k+1):Po) • pderiv (k+2)-(X (k+2):Po) • pderiv (k+1)
lemma LP_a (k p) : LP k p=X (k+1)*pderiv (k+2) p-X (k+2)*pderiv (k+1) p := rfl
lemma ev_d (p x k) : fderiv ℝ (ev p) x (EuclideanSpace.single k 1)=ev (pderiv k p) x := …  -- left out, as it's proved elsewhere
lemma EV_L (k p) : rs _ (Lo_c k (ev_c p))=EV (LP k p) := by
  ext x; rw [EV_a]; /-> x : ↑Sp  ⊢ (rs (Lo k (ev p)) ⋯) x = ev ((LP k) p) ↑x -/ simp [rs,Lo,vf,ev_d,LP_a,ev]
def Om : Po →ₗ[ℝ] Po := -∑ k,(LP k).toLinearMap ∘ₗ (LP k).toLinearMap
lemma pcomm (i j : Fin 3) (p : Po) : pderiv i (pderiv j p)=pderiv j (pderiv i p) := by
  induction p using MvPolynomial.induction_on with
  | C a => simp
  | add p q a b => simp [a,b]
  | mul_X p k a => simp only [pderiv_mul,map_add,a,pderiv_X,Pi.single_apply]; split_ifs <;> simp <;> ring
lemma Om_h {p : Po} {d : ℕ} (h : p.IsHomogeneous d) : Om p=((d:ℝ)*(d+1)) • p-(X 0^2+X 1^2+X 2^2)*∑ i,pderiv i (pderiv i p) := by
  have e := h.sum_X_mul_pderiv
  --> e : ∑ i, X i * (pderiv i) p = d • p
  rw [Fin.sum_univ_three] at e
  --> e : X 0 * (pderiv 0) p + X 1 * (pderiv 1) p + X 2 * (pderiv 2) p = d • p
  have a := congrArg (pderiv 0) e; have b := congrArg (pderiv 1) e; have c := congrArg (pderiv 2) e
  --> a : (pderiv 0) (X 0 * (pderiv 0) p + X 1 * (pderiv 1) p + X 2 * (pderiv 2) p) = (pderiv 0) (d • p)
  --> b : (pderiv 1) (X 0 * (pderiv 0) p + X 1 * (pderiv 1) p + X 2 * (pderiv 2) p) = (pderiv 1) (d • p)
  --> c : (pderiv 2) (X 0 * (pderiv 0) p + X 1 * (pderiv 1) p + X 2 * (pderiv 2) p) = (pderiv 2) (d • p)
  simp [Om,Fin.sum_univ_three,LP_a,smul_eq_C_mul,pcomm 1 0,pcomm 2 0,pcomm 2 1] at a b c e ⊢
  --> a : X 0 * (pderiv 0) ((pderiv 0) p) + (pderiv 0) p + X 1 * (pderiv 0) ((pderiv 1) p) + X 2 * (pderiv 0) ((pderiv 2) p) = ↑d * (pderiv 0) p
  --> b : X 0 * (pderiv 0) ((pderiv 1) p) + (X 1 * (pderiv 1) ((pderiv 1) p) + (pderiv 1) p) + X 2 * (pderiv 1) ((pderiv 2) p) = ↑d * (pderiv 1) p
  --> c : X 0 * (pderiv 0) ((pderiv 2) p) + X 1 * (pderiv 1) ((pderiv 2) p) + (X 2 * (pderiv 2) ((pderiv 2) p) + (pderiv 2) p) = ↑d * (pderiv 2) p
  --> e : X 0 * (pderiv 0) p + X 1 * (pderiv 1) p + X 2 * (pderiv 2) p = ↑d * p  ⊢ (long)
  linear_combination X 0*a+X 1*b+X 2*c+((d:Po)+1)*e
lemma green {w} (h : ContDiff ℝ 1 w) (p) : ∑ k,BB (rs _ (Lo_c k h)) (EV (LP k p))=BB (rs w h.continuous) (EV (Om p)) := by
  have this k := ibp k h (ev_c (LP k p))
  --> this : ∀ (k : Fin 3), (BB (rs (Lo k w) ⋯)) (rs (ev ((LP k) p)) ⋯) = -(BB (rs w ⋯)) (rs (Lo k (ev ((LP k) p))) ⋯)
  simp only [EV_e,EV_L] at this
  --> this : ∀ (k : Fin 3), (BB (rs (Lo k w) ⋯)) (EV ((LP k) p)) = -(BB (rs w ⋯)) (EV ((LP k) ((LP k) p)))
  simp [this,Om]
lemma green' (p q) : ∑ k,BB (EV (LP k p)) (EV (LP k q))=BB (EV p) (EV (Om q)) := by
  simpa only [EV_e,EV_L] using green (ev_c p) q
def Yp : Fin 4 → Po := ![1,X 0,X 1,X 2]
def YY (a) := EV (Yp a)
def Eg (w : CS) (n : ℕ) : Submodule ℝ Po where
  carrier := {p | EV (Om p)=((n:ℝ)*(n+1)) • EV p ∧ (n<2 → BB w (EV p)=0)}
  zero_mem' := by simp
  add_mem' := fun a b => ⟨by simp [a.1,b.1],fun h => by simp [a.2 h,b.2 h]⟩
  smul_mem' := fun c _ a => ⟨by simp [a.1,smul_comm c],fun h => by simp [a.2 h]⟩
lemma decomp (w : CS) (o : ∀ a,BB w (YY a)=0) (d : ℕ) : ∀ p : Po,p.IsHomogeneous d → p∈Submodule.span ℝ {q | ∃ n≤d,q∈Eg w n} := by
  induction d using Nat.strong_induction_on with | _ d ih =>
  --> ih : ∀ m < d, ∀ (p : Po), IsHomogeneous p m → p ∈ Submodule.span ℝ {q | ∃ n ≤ m, q ∈ Eg w n}
  intro p h
  --> p : Po;  h : IsHomogeneous p d
  by_cases d0 : d=0
  --> d0 : d = 0
  · subst d0
    --> ih : ∀ m < 0, ∀ (p : Po), IsHomogeneous p m → p ∈ Submodule.span ℝ {q | ∃ n ≤ m, q ∈ Eg w n}
    --> h : IsHomogeneous p 0  ⊢ p ∈ Submodule.span ℝ {q | ∃ n ≤ 0, q ∈ Eg w n}
    have := totalDegree_eq_zero_iff_eq_C.1 (Nat.le_zero.1 h.totalDegree_le)
    --> this : p = C (coeff 0 p)
    rw [this,C_eq_smul_one]
    --> ⊢ coeff 0 p • 1 ∈ Submodule.span ℝ {q | ∃ n ≤ 0, q ∈ Eg w n}
    exact Submodule.smul_mem _ _ (Submodule.subset_span ⟨0,le_rfl,by simp [Om],fun _ => o 0⟩)
  --> d0 : ¬d = 0
  by_cases d1 : d=1
  --> d1 : d = 1
  · subst d1
    --> ih : ∀ m < 1, ∀ (p : Po), IsHomogeneous p m → p ∈ Submodule.span ℝ {q | ∃ n ≤ m, q ∈ Eg w n}
    --> h : IsHomogeneous p 1;  d0 : ¬1 = 0  ⊢ p ∈ Submodule.span ℝ {q | ∃ n ≤ 1, q ∈ Eg w n}
    have : p∈homogeneousSubmodule (Fin 3) ℝ 1 := h
    rw [homogeneousSubmodule_one_eq_span_X] at this
    --> this : p ∈ Submodule.span ℝ (Set.range X)
    refine Submodule.span_mono ?_ this
    --> ⊢ Set.range X ⊆ {q | ∃ n ≤ 1, q ∈ Eg w n}
    rintro _ ⟨i,rfl⟩
    --> i : Fin 3  ⊢ X i ∈ {q | ∃ n ≤ 1, q ∈ Eg w n}
    refine ⟨1,le_rfl,?_,fun _ => ?_⟩
    --> ⊢ EV (Om (X i)) = (↑1 * (↑1 + 1)) • EV (X i)
    · rw [Om_h (isHomogeneous_X _ i)]; /-> ⊢ EV ((↑1 * (↑1 + 1)) • X i - (X 0 ^ 2 + X 1 ^ 2 + X 2 ^ 2) * ∑ i_1, (pderiv i_1) ((pderiv i_1) (X i))) = (↑1 * (↑1 + 1)) • EV (X i) -/ fin_cases i <;> simp [Fin.sum_univ_three]
    --> x✝ : 1 < 2  ⊢ (BB w) (EV (X i)) = 0
    · fin_cases i; /-> ⊢ (BB w) (EV (X ((fun i => i) ⟨0, ⋯⟩))) = 0 -/ exacts [o 1,o 2,o 3]
  --> d1 : ¬d = 1
  have k q (hq : q∈Submodule.span ℝ {q | ∃ n≤d-1-1,q∈Eg w n}) : ∃ r∈Submodule.span ℝ {q | ∃ n≤d,q∈Eg w n},EV (Om r)=((d:ℝ)*(d+1)) • EV r+EV q := by
    induction hq using Submodule.span_induction with
    | mem q hq =>
      --> hq : q ∈ {q | ∃ n ≤ d - 1 - 1, q ∈ Eg w n}
      obtain ⟨n,l,e⟩ := hq
      --> n : ℕ;  l : n ≤ d - 1 - 1;  e : q ∈ Eg w n
      have : (n:ℝ)<d := by norm_cast; /-> ⊢ n < d -/ omega
      have z : (n:ℝ)*(n+1)-d*(d+1)≠0 := by nlinarith [n.cast_nonneg (α:=ℝ)]
      refine ⟨((n:ℝ)*(n+1)-d*(d+1))⁻¹ • q,Submodule.smul_mem _ _ (Submodule.subset_span ⟨n,by omega,e⟩),?_⟩
      --> ⊢ EV (Om ((↑n * (↑n + 1) - ↑d * (↑d + 1))⁻¹ • q)) = (↑d * (↑d + 1)) • EV ((↑n * (↑n + 1) - ↑d * (↑d + 1))⁻¹ • q) + EV q
      simp only [map_smul,e.1]; match_scalars; /-> ⊢ (↑n * (↑n + 1) - ↑d * (↑d + 1))⁻¹ * (↑n * (↑n + 1) * 1) = ↑d * (↑d + 1) * ((↑n * (↑n + 1) - ↑d * (↑d + 1))⁻¹ * 1) + 1 -/ linear_combination mul_inv_cancel₀ z
    --> ⊢ ∃ r ∈ Submodule.span ℝ {q | ∃ n ≤ d, q ∈ Eg w n}, EV (Om r) = (↑d * (↑d + 1)) • EV r + EV 0
    | zero => exact ⟨0,zero_mem _,by simp⟩
    | add _ _ _ _ a b =>
      --> hx✝ : x✝ ∈ Submodule.span ℝ {q | ∃ n ≤ d - 1 - 1, q ∈ Eg w n}
      --> hy✝ : y✝ ∈ Submodule.span ℝ {q | ∃ n ≤ d - 1 - 1, q ∈ Eg w n}
      --> a : ∃ r ∈ Submodule.span ℝ {q | ∃ n ≤ d, q ∈ Eg w n}, EV (Om r) = (↑d * (↑d + 1)) • EV r + EV x✝
      --> b : ∃ r ∈ Submodule.span ℝ {q | ∃ n ≤ d, q ∈ Eg w n}, EV (Om r) = (↑d * (↑d + 1)) • EV r + EV y✝
      --> ⊢ ∃ r ∈ Submodule.span ℝ {q | ∃ n ≤ d, q ∈ Eg w n}, EV (Om r) = (↑d * (↑d + 1)) • EV r + EV (x✝ + y✝)
      obtain ⟨r,a,e⟩ := a; obtain ⟨s,b,f⟩ := b
      --> r : Po;  a : r ∈ Submodule.span ℝ {q | ∃ n ≤ d, q ∈ Eg w n}
      --> e : EV (Om r) = (↑d * (↑d + 1)) • EV r + EV x✝;  s : Po
      --> b : s ∈ Submodule.span ℝ {q | ∃ n ≤ d, q ∈ Eg w n};  f : EV (Om s) = (↑d * (↑d + 1)) • EV s + EV y✝
      exact ⟨r+s,add_mem a b,by simp only [map_add,e,f]; /-> ⊢ (↑d * (↑d + 1)) • EV r + EV x✝ + ((↑d * (↑d + 1)) • EV s + EV y✝) = (↑d * (↑d + 1)) • (EV r + EV s) + (EV x✝ + EV y✝) -/ module⟩
    | smul c _ _ a =>
      --> c : ℝ;  hx✝ : x✝ ∈ Submodule.span ℝ {q | ∃ n ≤ d - 1 - 1, q ∈ Eg w n}
      --> a : ∃ r ∈ Submodule.span ℝ {q | ∃ n ≤ d, q ∈ Eg w n}, EV (Om r) = (↑d * (↑d + 1)) • EV r + EV x✝
      --> ⊢ ∃ r ∈ Submodule.span ℝ {q | ∃ n ≤ d, q ∈ Eg w n}, EV (Om r) = (↑d * (↑d + 1)) • EV r + EV (c • x✝)
      obtain ⟨r,a,e⟩ := a
      --> r : Po;  a : r ∈ Submodule.span ℝ {q | ∃ n ≤ d, q ∈ Eg w n}
      --> e : EV (Om r) = (↑d * (↑d + 1)) • EV r + EV x✝
      exact ⟨c • r,Submodule.smul_mem _ _ a,by simp only [map_smul,e]; /-> ⊢ c • ((↑d * (↑d + 1)) • EV r + EV x✝) = (↑d * (↑d + 1)) • c • EV r + c • EV x✝ -/ module⟩
  obtain ⟨r,a,e⟩ := k (∑ i,pderiv i (pderiv i p)) (ih _ (by omega) _ (IsHomogeneous.sum _ _ _ fun i _ => h.pderiv.pderiv))
  --> r : Po;  a : r ∈ Submodule.span ℝ {q | ∃ n ≤ d, q ∈ Eg w n}
  --> e : EV (Om r) = (↑d * (↑d + 1)) • EV r + EV (∑ i, (pderiv i) ((pderiv i) p))
  rw [← add_sub_cancel_right p r]
  --> ⊢ p + r - r ∈ Submodule.span ℝ {q | ∃ n ≤ d, q ∈ Eg w n}
  refine sub_mem (Submodule.subset_span ⟨d,le_rfl,?_,by omega⟩) a
  --> ⊢ EV (Om (p + r)) = (↑d * (↑d + 1)) • EV (p + r)
  have : EV (X 0^2+X 1^2+X 2^2)=1 := by ext x; /-> x : ↑Sp  ⊢ (EV (X 0 ^ 2 + X 1 ^ 2 + X 2 ^ 2)) x = 1 x -/ simpa [EV] using sp1 x
  rw [map_add,map_add,e,Om_h h,map_sub,map_mul,this]; simp only [map_smul,map_add,one_mul]; /-> ⊢ (↑d * (↑d + 1)) • EV p - EV (∑ i, (pderiv i) ((pderiv i) p)) + ((↑d * (↑d + 1)) • EV r + EV (∑ i, (pderiv i) ((pderiv i) p))) = (↑d * (↑d + 1)) • (EV p + EV r) -/ module
lemma sgap {w} (h : ContDiff ℝ 1 w) (o : ∀ a,BB (rs w h.continuous) (YY a)=0) : 6*BB (rs w h.continuous) (rs w h.continuous)≤∑ k,BB (rs _ (Lo_c k h)) (rs _ (Lo_c k h)) := by
  have G := green h
  --> G : ∀ (p : Po), ∑ k, (BB (rs (Lo k w) ⋯)) (EV ((LP k) p)) = (BB (rs w ⋯)) (EV (Om p))
  generalize rs w h.continuous=W at *
  --> W : CS;  o : ∀ (a : Fin 4), (BB W) (YY a) = 0
  --> G : ∀ (p : Po), ∑ k, (BB (rs (Lo k w) ⋯)) (EV ((LP k) p)) = (BB W) (EV (Om p))
  --> ⊢ 6 * (BB W) W ≤ ∑ k, (BB (rs (Lo k w) ⋯)) (rs (Lo k w) ⋯)
  have key (p : Po) : 6*BB W W≤∑ k,BB (rs _ (Lo_c k h)) (rs _ (Lo_c k h))+6*BB (W-EV p) (W-EV p) := by
    have : p∈⨆ n,Eg W n := by
      rw [← sum_homogeneousComponent p]
      --> ⊢ ∑ i ∈ range (totalDegree p + 1), (homogeneousComponent i) p ∈ ⨆ n, Eg W n
      exact sum_mem fun d _ => Submodule.span_le.2 (by rintro q ⟨n,_,e⟩; exact Submodule.mem_iSup_of_mem n e) (decomp W o d _ (homogeneousComponent_isHomogeneous d p))
    obtain ⟨f,m,e⟩ := (Submodule.mem_iSup_iff_exists_finsupp _ _).1 this
    --> f : ℕ →₀ Po;  m : ∀ (i : ℕ), f i ∈ Eg W i;  e : (f.sum fun _i xi => xi) = p
    have O i j (n : i≠j) : BB (EV (f i)) (EV (f j))=0 := by
      have a := green' (f i) (f j)
      --> a : ∑ k, (BB (EV ((LP k) (f i)))) (EV ((LP k) (f j))) = (BB (EV (f i))) (EV (Om (f j)))
      rw [sum_congr rfl fun k _ => BB_s _ _,green',(m i).1,(m j).1,map_smul,map_smul,BB_s] at a
      --> a : (↑i * (↑i + 1)) • (BB (EV (f i))) (EV (f j)) = (↑j * (↑j + 1)) • (BB (EV (f i))) (EV (f j))
      by_contra z
      --> z : ¬(BB (EV (f i))) (EV (f j)) = 0  ⊢ False
      have := mul_right_cancel₀ z a
      --> this : ↑i * (↑i + 1) = ↑j * (↑j + 1)
      norm_cast at this; /-> this : i * (i + 1) = j * (j + 1) -/ rcases n.lt_or_gt with l|l <;> nlinarith
    have e1 : EV p=∑ n∈f.support,EV (f n) := by rw [← e]; /-> ⊢ EV (f.sum fun _i xi => xi) = ∑ n ∈ f.support, EV (f n) -/ exact map_sum _ _ _
    have e2 v : BB v (EV (Om p))-6*BB v (EV p)=∑ n∈f.support,((n:ℝ)*(n+1)-6)*BB v (EV (f n)) := by
      simp [← e,Finsupp.sum,(m _).1,sub_mul,mul_sum]
    have a := sum_nonneg (s:=univ) fun k _ => BB_p (rs _ (Lo_c k h)-EV (LP k (∑ n∈f.support,(BB W (EV (f n))/BB (EV (f n)) (EV (f n))) • f n)))
    --> a : 0 ≤ ∑ i, (BB (rs (Lo i w) ⋯ - EV ((LP i) (∑ n ∈ f.support, ((BB W) (EV (f n)) / (BB (EV (f n))) (EV (f n))) • f n)))) (rs (Lo i w) ⋯ - EV ((LP i) (∑ n ∈ f.support, ((BB W) (EV (f n)) / (BB (EV (f n))) (EV (f n))) • f n)))
    let c n := BB W (EV (f n))/BB (EV (f n)) (EV (f n))
    have hc n : BB W (EV (f n))=c n*BB (EV (f n)) (EV (f n)) := by
      refine (div_mul_cancel_of_imp fun z => ?_).symm
      --> z : (BB (EV (f n))) (EV (f n)) = 0  ⊢ (BB W) (EV (f n)) = 0
      by_contra y
      --> y : ¬(BB W) (EV (f n)) = 0  ⊢ False
      have := BB_p (W-((BB W W+1)/BB W (EV (f n))) • EV (f n))
      --> this : 0 ≤ (BB (W - (((BB W) W + 1) / (BB W) (EV (f n))) • EV (f n))) (W - (((BB W) W + 1) / (BB W) (EV (f n))) • EV (f n))
      rw [BB_sub] at this; simp [z,y] at this; /-> this : 2 * ((BB W) W + 1) ≤ (BB W) W -/ linarith [BB_p W]
    set q := ∑ n∈f.support,c n • f n with hq
    change 0≤∑ k,BB (rs _ (Lo_c k h)-EV (LP k q)) (rs _ (Lo_c k h)-EV (LP k q)) at a
    --> a : 0 ≤ ∑ k, (BB (rs (Lo k w) ⋯ - EV ((LP k) q))) (rs (Lo k w) ⋯ - EV ((LP k) q))
    simp only [BB_sub,sum_add_distrib,sum_sub_distrib,← mul_sum,G,green'] at a
    --> a : 0 ≤ ∑ x, (BB (rs (Lo x w) ⋯)) (rs (Lo x w) ⋯) - 2 * (BB W) (EV (Om q)) + (BB (EV q)) (EV (Om q))
    have e3 v : BB v (EV (Om q))=∑ n∈f.support,((n:ℝ)*(n+1))*BB v (c n • EV (f n)) := by
      simp [hq,(m _).1]; /-> ⊢ ∑ x ∈ f.support, c x * (↑x * (↑x + 1) * (BB v) (EV (f x))) = ∑ x ∈ f.support, ↑x * (↑x + 1) * (c x * (BB v) (EV (f x))) -/ exact sum_congr rfl fun _ _ => by ring
    have e4 v : BB v (EV p)=∑ n∈f.support,BB v (EV (f n)) := by rw [e1,map_sum]
    have : 12*BB W (EV p)+BB (EV q) (EV (Om q))≤6*BB (EV p) (EV p)+2*BB W (EV (Om q)) := by
      simp only [e3,e4,mul_sum,← sum_add_distrib]
      --> ⊢ ∑ x ∈ f.support, (12 * (BB W) (EV (f x)) + ↑x * (↑x + 1) * (BB (EV q)) (c x • EV (f x))) ≤ ∑ x ∈ f.support, (6 * (BB (EV p)) (EV (f x)) + 2 * (↑x * (↑x + 1) * (BB W) (c x • EV (f x))))
      refine sum_le_sum fun n hn => ?_
      --> n : ℕ;  hn : n ∈ f.support
      --> ⊢ 12 * (BB W) (EV (f n)) + ↑n * (↑n + 1) * (BB (EV q)) (c n • EV (f n)) ≤ 6 * (BB (EV p)) (EV (f n)) + 2 * (↑n * (↑n + 1) * (BB W) (c n • EV (f n)))
      rw [e1,BB_orth _ _ O hn,show EV q=∑ n∈f.support,c n • EV (f n) by simp [hq],BB_orth _ (fun n => c n • EV (f n)) (fun i j e => by simp [O i j e]) hn]
      --> ⊢ 12 * (BB W) (EV (f n)) + ↑n * (↑n + 1) * (BB (c n • EV (f n))) (c n • EV (f n)) ≤ 6 * (BB (EV (f n))) (EV (f n)) + …
      simp only [map_smul,LinearMap.smul_apply,smul_eq_mul]
      --> ⊢ 12 * (BB W) (EV (f n)) + ↑n * (↑n + 1) * (c n * (c n * (BB (EV (f n))) (EV (f n)))) ≤ 6 * (BB (EV (f n))) (EV (f n)) + 2 * (↑n * (↑n + 1) * (c n * (BB W) (EV (f n))))
      have P := BB_p (EV (f n))
      --> P : 0 ≤ (BB (EV (f n))) (EV (f n))
      by_cases l : n<2
      --> l : n < 2
      · rw [← hc,(m n).2 l]; /-> ⊢ 12 * 0 + ↑n * (↑n + 1) * (c n * 0) ≤ 6 * (BB (EV (f n))) (EV (f n)) + 2 * (↑n * (↑n + 1) * (c n * 0)) -/ linarith
      --> l : ¬n < 2
      have : (2:ℝ)≤n := by norm_cast; /-> ⊢ 2 ≤ n -/ omega
      have : (0:ℝ)≤n*(n+1)-6 := by nlinarith
      rw [hc]; /-> ⊢ 12 * (c n * (BB (EV (f n))) (EV (f n))) + … ≤ 6 * (BB (EV (f n))) (EV (f n)) + 2 * (↑n * (↑n + 1) * (c n * (c n * (BB (EV (f n))) (EV (f n))))) -/ linarith [mul_nonneg P (sq_nonneg (c n-1)),mul_nonneg this (mul_nonneg P (sq_nonneg (c n)))]
    rw [BB_sub]; /-> ⊢ 6 * (BB W) W ≤ … + 6 * ((BB W) W - 2 * (BB W) (EV p) + (BB (EV p)) (EV p)) -/ linarith
  --> key : ∀ (p : Po), 6 * (BB W) W ≤ ∑ k, (BB (rs (Lo k w) ⋯)) (rs (Lo k w) ⋯) + 6 * (BB (W - EV p)) (W - EV p)
  have D := ContinuousMap.subalgebra_topologicalClosure_eq_top_of_separatesPoints EV.range (fun x y n => by
    --> x y : ↑Sp;  n : x ≠ y  ⊢ ∃ f ∈ (fun f => ⇑f) '' ↑EV.range, f x ≠ f y
    obtain ⟨i,hi⟩ : ∃ i,x.1 i≠y.1 i := by contrapose! n; ext i; /-> n : ∀ (i : Fin 3), (↑x).ofLp i = (↑y).ofLp i;  i : Fin 3  ⊢ (↑x).ofLp i = (↑y).ofLp i -/ exact n i
    exact ⟨_,⟨EV (X i),⟨_,rfl⟩,rfl⟩,by simpa [EV] using hi⟩)
  --> D : EV.range.topologicalClosure = ⊤
  have c : Continuous fun v : CS => BB v v := by
    have c := (ContinuousMap.toLp (E:=ℝ) 2 sm ℝ).continuous
    --> c : Continuous ⇑(ContinuousMap.toLp 2 sm ℝ)
    exact (c.inner (𝕜:=ℝ) c).congr fun v => by rw [ContinuousMap.inner_toLp]; /-> v : C(↑Sp, ℝ)  ⊢ ∫ (x : ↑Sp), v x * (starRingEnd ℝ) (v x) ∂sm = (BB v) v -/ rfl
  have := closure_minimal (s:=(EV.range : Set CS)) (t:={v | 6*BB W W≤∑ k,BB (rs _ (Lo_c k h)) (rs _ (Lo_c k h))+6*BB (W-v) (W-v)}) (by rintro _ ⟨p,rfl⟩; exact key p) (isClosed_le continuous_const (continuous_const.add (continuous_const.mul (c.comp (continuous_sub_left W))))) (show W∈EV.range.topologicalClosure by rw [D]; /-> ⊢ W ∈ ⊤ -/ trivial)
  --> this : W ∈ {v | 6 * (BB W) W ≤ ∑ k, (BB (rs (Lo k w) ⋯)) (rs (Lo k w) ⋯) + 6 * (BB (W - v)) (W - v)}
  simpa only [Set.mem_setOf_eq,sub_self,map_zero,mul_zero,add_zero] using this
def la (a : Fin 4) : ℕ := if a=0 then 0 else 1
lemma Y_eig (a) : EV (Om (Yp a))=((la a:ℝ)*(la a+1)) • YY a := by
  fin_cases a <;> simp [YY,Yp,la,Om,LP_a,Fin.sum_univ_three,add_smul]
lemma Y_orth (a b) (h : a≠b) : BB (YY a) (YY b)=0 := by
  have z k p : ∫ x,EV (LP k p) x ∂sm=0 := by rw [← EV_L]; /-> ⊢ ∫ (x : ↑Sp), (rs (Lo k (ev p)) ⋯) x ∂sm = 0 -/ exact Lo_int k (ev_c p)
  have a0 := z 0 (X 2); have a1 := z 1 (X 0); have a2 := z 2 (X 1)
  --> a0 : ∫ (x : ↑Sp), (EV ((LP 0) (X 2))) x ∂sm = 0;  a1 : ∫ (x : ↑Sp), (EV ((LP 1) (X 0))) x ∂sm = 0
  --> a2 : ∫ (x : ↑Sp), (EV ((LP 2) (X 1))) x ∂sm = 0
  have b0 := z 0 (X 2*X 0); have b1 := z 1 (X 0*X 1); have b2 := z 2 (X 1*X 2)
  --> b0 : ∫ (x : ↑Sp), (EV ((LP 0) (X 2 * X 0))) x ∂sm = 0
  --> b1 : ∫ (x : ↑Sp), (EV ((LP 1) (X 0 * X 1))) x ∂sm = 0
  --> b2 : ∫ (x : ↑Sp), (EV ((LP 2) (X 1 * X 2))) x ∂sm = 0
  clear z
  simp [LP_a,EV] at a0 a1 a2 b0 b1 b2
  --> a0 : ∫ (x : ↑Sp), (↑x).ofLp 1 ∂sm = 0;  a1 : ∫ (x : ↑Sp), (↑x).ofLp 2 ∂sm = 0
  --> a2 : ∫ (x : ↑Sp), (↑x).ofLp 0 ∂sm = 0;  b0 : ∫ (x : ↑Sp), (↑x).ofLp 0 * (↑x).ofLp 1 ∂sm = 0
  --> b1 : ∫ (x : ↑Sp), (↑x).ofLp 1 * (↑x).ofLp 2 ∂sm = 0
  --> b2 : ∫ (x : ↑Sp), (↑x).ofLp 2 * (↑x).ofLp 0 ∂sm = 0
  fin_cases a <;> fin_cases b <;> simp_all [BB_eq,YY,Yp,EV,mul_comm]
def yn (a) := BB (YY a) (YY a)
lemma yn_pos (a) : 0<yn a := by
  obtain ⟨k,h⟩ : ∃ k : Fin 3,YY a ⟨EuclideanSpace.single k 1,by simp⟩≠0 := by fin_cases a <;> simp [YY,Yp,EV]
  exact Continuous.integral_pos_of_hasCompactSupport_nonneg_nonzero (f:=fun x => YY a x*YY a x) (by fun_prop) (.of_compactSpace _) (fun _ => mul_self_nonneg _) (mul_ne_zero h h)
end
def rem (u : CS) : CS := u-∑ a,(BB u (YY a)/yn a) • YY a
lemma Y_sum (c : Fin 4 → ℝ) (a) : BB (∑ b,c b • YY b) (YY a)=c a*yn a := by
  rw [BB_s,map_sum,sum_eq_single_of_mem a (mem_univ _) fun b _ h => by simp [Y_orth a b h.symm]]; /-> ⊢ (BB (YY a)) (c a • YY a) = c a * yn a -/ simp [yn]
lemma rem_o (u a) : BB (rem u) (YY a)=0 := by
  rw [rem,map_sub,LinearMap.sub_apply,Y_sum]; /-> ⊢ (BB u) (YY a) - (BB u) (YY a) / yn a * yn a = 0 -/ simp [(yn_pos a).ne']
lemma rem_n (u) : BB u u=BB (rem u) (rem u)+∑ a,BB u (YY a)^2/yn a := by
  have : BB (rem u) (rem u)=BB (rem u) u := by nth_rw 2 [rem]; /-> ⊢ (BB (rem u)) (u - ∑ a, ((BB u) (YY a) / yn a) • YY a) = (BB (rem u)) u -/ simp [rem_o]
  rw [this,BB_s (rem u),rem]; simp [Fin.sum_univ_four]; /-> ⊢ (BB u) u = (BB u) u - ((BB u) (YY 0) / yn 0 * (BB u) (YY 0) + (BB u) (YY 1) / yn 1 * (BB u) (YY 1) + (BB u) (YY 2) / yn 2 * (BB u) (YY 2) + (BB u) (YY 3) / yn 3 * (BB u) (YY 3)) + ((BB u) (YY 0) ^ 2 / yn 0 + (BB u) (YY 1) ^ 2 / yn 1 + (BB u) (YY 2) ^ 2 / yn 2 + (BB u) (YY 3) ^ 2 / yn 3) -/ ring
lemma sgap2 {w} (h : ContDiff ℝ 1 w) (u : CS) (e : rs w h.continuous=u) : 6*BB (rem u) (rem u)+∑ a,((la a:ℝ)*(la a+1))*(BB u (YY a)^2/yn a)≤∑ k,BB (rs _ (Lo_c k h)) (rs _ (Lo_c k h)) := by
  obtain ⟨p,hp⟩ : ∃ p,p=∑ a,(BB u (YY a)/yn a) • Yp a := ⟨_,rfl⟩
  have c := h.sub (ev_c p)
  --> c : ContDiff ℝ 1 fun x => w x - ev p x
  have e0 : EV p=∑ a,(BB u (YY a)/yn a) • YY a := by simp [hp,YY]
  have e1 : rs _ c.continuous=rem u := by rw [rem,← e0,← e,← EV_e]; /-> ⊢ rs (fun x => w x - ev p x) ⋯ = rs w ⋯ - rs (ev p) ⋯ -/ rfl
  --> e1 : rs (fun x => w x - ev p x) ⋯ = rem u
  have e2 k : rs _ (Lo_c k c)=rs _ (Lo_c k h)-EV (LP k p) := by
    rw [← EV_L]; ext x; /-> x : ↑Sp  ⊢ (rs (Lo k fun x => w x - ev p x) ⋯) x = (rs (Lo k w) ⋯ - rs (Lo k (ev p)) ⋯) x -/ simp [rs,Lo,fderiv_fun_sub (h.differentiable (by simp) x) ((ev_c p).differentiable (by simp) x)]
  --> e2 : ∀ (k : Fin 3), rs (Lo k fun x => w x - ev p x) ⋯ = rs (Lo k w) ⋯ - EV ((LP k) p)
  have := sgap c (by rw [e1]; /-> ⊢ ∀ (a : Fin 4), (BB (rem u)) (YY a) = 0 -/ exact rem_o u)
  --> this : 6 * (BB (rs (fun x => w x - ev p x) ⋯)) (rs (fun x => w x - ev p x) ⋯) ≤ ∑ k, (BB (rs (Lo k fun x => w x - ev p x) ⋯)) (rs (Lo k fun x => w x - ev p x) ⋯)
  simp only [e1,e2,BB_sub,sum_add_distrib,sum_sub_distrib,← mul_sum,green h,green',e] at this
  --> this : 6 * (BB (rem u)) (rem u) ≤ ∑ x, (BB (rs (Lo x w) ⋯)) (rs (Lo x w) ⋯) - 2 * (BB u) (EV (Om p)) + (BB (EV p)) (EV (Om p))
  have e3 v (k : ∀ a,BB v (YY a)=BB u (YY a)) : BB v (EV (Om p))=∑ a,((la a:ℝ)*(la a+1))*(BB u (YY a)^2/yn a) := by
    simp [hp,Y_eig,k]; /-> ⊢ ∑ x, (BB u) (YY x) / yn x * (↑(la x) * (↑(la x) + 1) * (BB u) (YY x)) = … -/ exact sum_congr rfl fun _ _ => by ring
  rw [e3 u fun _ => rfl,e3 (EV p) fun a => by rw [e0,Y_sum]; simp [(yn_pos a).ne']] at this
  --> this : 6 * (BB (rem u)) (rem u) ≤ … - 2 * ∑ a, ↑(la a) * (↑(la a) + 1) * ((BB u) (YY a) ^ 2 / yn a) + ∑ a, ↑(la a) * (↑(la a) + 1) * ((BB u) (YY a) ^ 2 / yn a)
  linarith
end
noncomputable section
open MeasureTheory Numerics Finset Real
def Pos : Prop := ∀ k<39,0<ka k ∧ 0<kc k ∧ ∀ t<8,∀ j<2,0<sg t k j
structure Ok (t : ℕ) : Prop where
  p : Pos
  lt : t<8
  tail : (∀ i<199999,(nz t:ℝ)≤ tg i*scr t (tg (i+1))) ∧ (nz t:ℝ)≤800000*|dl t|
  cell : ∀ l<3,∀ i<60000,0≤ ee t l i ∧ ee t l i≤ rg i^2*pp t i ∧ 0≤ qq t l i+ee t l i ∧ psd 6 (cm t l i)
  fst : 4*cf t≤ th t (rg 0) ∧ ∀ l<3,cf t*rg 0≤ ww t l 0 0 0
  z : ∀ k<3,∀ i<60000,gg t 2 k i=0
lemma th_p (t r) : 0≤ th t r := by unfold th; /-> ⊢ 0 ≤ ∑ j ∈ range 32, |tc t j| * max 0 (min 1 ((kn j - r) * |ks j|)) -/ positivity
lemma th_a (t) : Antitone (th t) := fun a b h => by unfold th; /-> ⊢ ∑ j ∈ range 32, |tc t j| * max 0 (min 1 ((kn j - b) * |ks j|)) ≤ ∑ j ∈ range 32, |tc t j| * max 0 (min 1 ((kn j - a) * |ks j|)) -/ gcongr
@[fun_prop] lemma th_c (t) : Continuous (th t) := by unfold th; /-> ⊢ Continuous fun r => ∑ j ∈ range 32, |tc t j| * max 0 (min 1 ((kn j - r) * |ks j|)) -/ fun_prop
@[fun_prop] lemma scr_c (t) : Continuous (scr t) := by
  unfold scr; refine .add (continuous_finset_sum _ fun k _ => ?_) continuous_const
  --> k : ℕ;  x✝ : k ∈ range 39  ⊢ Continuous fun r => kc k * if k < 29 then ph t k r else hub (ph t k r)
  unfold hub ph; split_ifs <;> fun_prop
lemma hub_m {a b} (h : 0≤ a) (k : a≤ b) : hub a≤ hub b := by
  simp only [hub,min_def]; split_ifs <;> nlinarith
lemma amp_p (t k j) : 0≤ amp t k j := by unfold amp nu; /-> ⊢ 0 ≤ |sq0 t k j| * √(π / (2 * ka k + sg t k j)) ^ 3 / √(π / (2 * ka k + 2 * ka k)) ^ 3 -/ positivity
lemma ph_p (t k r) : 0≤ ph t k r := sum_nonneg fun _ _ => mul_nonneg (amp_p ..) (exp_pos _).le
lemma scr_p (p : Pos) (t r) : |dl t|≤ scr t r := by
  refine le_add_of_nonneg_left (sum_nonneg fun k h => mul_nonneg (p k (mem_range.1 h)).2.1.le ?_)
  --> k : ℕ;  h : k ∈ range 39  ⊢ 0 ≤ if k < 29 then ph t k r else hub (ph t k r)
  split_ifs; /-> h✝ : k < 29  ⊢ 0 ≤ ph t k r -/ exact ph_p ..
  --> h✝ : ¬k < 29  ⊢ 0 ≤ hub (ph t k r)
  exact le_trans (by simp [hub]) (hub_m le_rfl (ph_p ..))
lemma scr_a {t} (o : Ok t) {a b} (h : 0≤ a) (l : a≤ b) : scr t b≤ scr t a := by
  refine add_le_add (sum_le_sum fun k hk => ?_) le_rfl
  --> k : ℕ;  hk : k ∈ range 39
  --> ⊢ (kc k * if k < 29 then ph t k b else hub (ph t k b)) ≤ kc k * if k < 29 then ph t k a else hub (ph t k a)
  obtain ⟨x,y,z⟩ := o.p k (mem_range.1 hk)
  --> x : 0 < ka k;  y : 0 < kc k;  z : ∀ t < 8, ∀ j < 2, 0 < sg t k j
  have : ph t k b≤ ph t k a := sum_le_sum fun j hj => by
    --> j : ℕ;  hj : j ∈ range 2
    --> ⊢ amp t k j * rexp (-(2 * ka k * sg t k j / (2 * ka k + sg t k j)) * b ^ 2) ≤ amp t k j * rexp (-(2 * ka k * sg t k j / (2 * ka k + sg t k j)) * a ^ 2)
    have := z t o.lt j (mem_range.1 hj); have := amp_p t k j
    --> this✝ : 0 < sg t k j;  this : 0 ≤ amp t k j
    simp only [neg_mul]; /-> ⊢ amp t k j * rexp (-(2 * ka k * sg t k j / (2 * ka k + sg t k j) * b ^ 2)) ≤ amp t k j * rexp (-(2 * ka k * sg t k j / (2 * ka k + sg t k j) * a ^ 2)) -/ gcongr
  refine mul_le_mul_of_nonneg_left ?_ y.le
  --> ⊢ (if k < 29 then ph t k b else hub (ph t k b)) ≤ if k < 29 then ph t k a else hub (ph t k a)
  split_ifs; /-> h✝ : k < 29  ⊢ ph t k b ≤ ph t k a -/ exacts [this,hub_m (ph_p ..) this]
lemma cover (g : ℕ → ℝ) (r) (h : g 0≤ r) (n) : g n≤ r ∨ ∃ i<n,g i≤ r ∧ r≤ g (i+1) := …  -- left out, as it's much like another proof
lemma tail_p {t} (o : Ok t) {r : ℝ} (h : 4≤ r) : 0≤ scr t r-nz t/r := by
  rw [sub_nonneg,div_le_iff₀ (by linarith)]
  --> ⊢ ↑(nz t) ≤ scr t r * r
  have p := scr_p o.p t r; have q := abs_nonneg (dl t)
  --> p : |dl t| ≤ scr t r;  q : 0 ≤ |dl t|
  rcases cover tg r (by norm_num [tg,h]) 199999 with a|⟨i,a,b,c⟩
  --> a : tg 199999 ≤ r
  · norm_num [tg] at a; /-> a : 800000 ≤ r -/ nlinarith [o.tail.2]
  --> i : ℕ;  a : i < 199999;  b : tg i ≤ r;  c : r ≤ tg (i + 1)
  · rw [mul_comm]; /-> ⊢ ↑(nz t) ≤ r * scr t r -/ exact (o.tail.1 i a).trans (mul_le_mul b (scr_a o (by linarith) c) (q.trans (scr_p o.p _ _)) (by linarith))
lemma rg_p (i) : 0<rg i := by unfold rg; /-> ⊢ 0 < 4 * (↑(i + 500) / 60500) ^ 3 -/ positivity
lemma rg_m : StrictMono rg := fun a b h => by unfold rg; /-> ⊢ 4 * (↑(a + 500) / 60500) ^ 3 < 4 * (↑(b + 500) / 60500) ^ 3 -/ gcongr
lemma rg_e : rg 60000=4 := by norm_num [rg]
macro "ci" : tactic => `(tactic| (apply Continuous.intervalIntegrable; fun_prop))
lemma cs1 {f : ℝ → ℝ} (c : Continuous f) {a b} (h : a≤ b) : (∫ x in a..b,f x)^2≤(b-a)*∫ x in a..b,f x^2 := by
  have := discrim_le_zero (a:=b-a) (b:=2*∫ x in a..b,f x) (c:=∫ x in a..b,f x^2) fun t => by
    have : 0≤∫ x in a..b,(t^2+(2*t)*f x+f x^2) := intervalIntegral.integral_nonneg h fun x _ => by nlinarith [sq_nonneg (t+f x)]
    rw [intervalIntegral.integral_add (by ci) (by ci),intervalIntegral.integral_add (by ci) (by ci)] at this
    simp at this; linarith
  unfold discrim at this; linarith
def rf (t l : ℕ) (r u v : ℝ) := r^2*th t r/2*v+(r^2*scr t r-nz t*r+l*(l+1)*th t r/2)*u
def Mo (t l k n : ℕ) (u : ℝ → ℝ) := ∑ i∈range n,gg t l k i*∫ r in rg i..rg (i+1),u r
section
variable {u v : ℝ → ℝ} (d : ∀ r,HasDerivAt u (v r) r) (c : Continuous v)
include d c
lemma cell1 {a b p q e m : ℝ} (h : a<b) (h1 : 0≤ e) (h2 : e≤ p/(b-a)) (h3 : 0≤ q*(b-a)+e) (hm : ∫ r in a..b,u r=(b-a)*(u a+m)) :
    (p/(b-a)-e)*(u b-u a)^2+e*m^2+q*(b-a)*(u a+m)^2≤∫ r in a..b,(p*v r^2+q*u r^2) := by
  have uc : Continuous u := continuous_iff_continuousAt.2 fun r => (d r).continuousAt
  have H := sub_pos.2 h
  --> H : 0 < b - a
  have k x (hx : x∈Set.Icc a b) : (u x-u a)^2≤(b-a)*∫ r in a..b,v r^2 := by
    rw [← intervalIntegral.integral_eq_sub_of_hasDerivAt (fun r _ => d r) (by ci)]
    --> ⊢ (∫ (y : ℝ) in a..x, v y) ^ 2 ≤ (b - a) * ∫ (r : ℝ) in a..b, v r ^ 2
    exact (cs1 c hx.1).trans (mul_le_mul (by linarith [hx.2]) (intervalIntegral.integral_mono_interval le_rfl hx.1 hx.2 (.of_forall fun _ => sq_nonneg _) (by ci)) (intervalIntegral.integral_nonneg hx.1 fun _ _ => sq_nonneg _) H.le)
  have k1 := k b ⟨h.le,le_rfl⟩
  --> k1 : (u b - u a) ^ 2 ≤ (b - a) * ∫ (r : ℝ) in a..b, v r ^ 2
  have k2 := intervalIntegral.integral_mono_on (μ:=volume) h.le (by ci) (by ci) k
  --> k2 : ∫ (u_1 : ℝ) in a..b, (u u_1 - u a) ^ 2 ≤ ∫ (u : ℝ) in a..b, (b - a) * ∫ (r : ℝ) in a..b, v r ^ 2
  have k3 := cs1 uc h.le
  --> k3 : (∫ (x : ℝ) in a..b, u x) ^ 2 ≤ (b - a) * ∫ (x : ℝ) in a..b, u x ^ 2
  simp only [sub_sq] at k2
  --> k2 : ∫ (u_1 : ℝ) in a..b, u u_1 ^ 2 - 2 * u u_1 * u a + u a ^ 2 ≤ …
  rw [intervalIntegral.integral_add (by ci) (by ci)] at k2 ⊢
  --> k2 : (∫ (x : ℝ) in a..b, u x ^ 2 - 2 * u x * u a) + ∫ (x : ℝ) in a..b, u a ^ 2 ≤ …
  --> ⊢ … ≤ (∫ (x : ℝ) in a..b, p * v x ^ 2) + ∫ (x : ℝ) in a..b, q * u x ^ 2
  rw [intervalIntegral.integral_sub (by ci) (by ci)] at k2
  --> k2 : ((∫ (x : ℝ) in a..b, u x ^ 2) - ∫ (x : ℝ) in a..b, 2 * u x * u a) + ∫ (x : ℝ) in a..b, u a ^ 2 ≤ …
  obtain ⟨U,hU⟩ : ∃ U,∫ r in a..b,u r^2=(b-a)*U := ⟨_,(mul_div_cancel₀ _ H.ne').symm⟩
  simp only [intervalIntegral.integral_const_mul,intervalIntegral.integral_mul_const,intervalIntegral.integral_const,smul_eq_mul,hm,hU] at k2 k3 ⊢
  --> k2 : (b - a) * U - 2 * ((b - a) * (u a + m)) * u a + (b - a) * u a ^ 2 ≤ (b - a) * ((b - a) * ∫ (r : ℝ) in a..b, v r ^ 2)
  --> k3 : ((b - a) * (u a + m)) ^ 2 ≤ (b - a) * ((b - a) * U)
  --> ⊢ … ≤ (p * ∫ (x : ℝ) in a..b, v x ^ 2) + q * ((b - a) * U)
  generalize (∫ r in a..b,v r^2)=D at *
  --> D : ℝ;  k : ∀ x ∈ Set.Icc a b, (u x - u a) ^ 2 ≤ (b - a) * D;  k1 : (u b - u a) ^ 2 ≤ (b - a) * D
  --> k2 : (b - a) * U - 2 * ((b - a) * (u a + m)) * u a + (b - a) * u a ^ 2 ≤ (b - a) * ((b - a) * D)
  --> ⊢ (p / (b - a) - e) * (u b - u a) ^ 2 + e * m ^ 2 + q * (b - a) * (u a + m) ^ 2 ≤ p * D + q * ((b - a) * U)
  have a2 : U-2*(u a+m)*u a+u a^2≤(b-a)*D := le_of_mul_le_mul_left (by linarith) H
  have a3 : (u a+m)^2≤U := le_of_mul_le_mul_left (by linarith) (mul_pos H H)
  have : p*D=p/(b-a)*((b-a)*D) := by field_simp
  rw [this]; generalize p/(b-a)=P at *
  --> P : ℝ;  h2 : e ≤ P;  this : p * D = P * ((b - a) * D)
  --> ⊢ (P - e) * (u b - u a) ^ 2 + e * m ^ 2 + q * (b - a) * (u a + m) ^ 2 ≤ P * ((b - a) * D) + q * ((b - a) * U)
  linarith [mul_le_mul_of_nonneg_left a2 h1,mul_le_mul_of_nonneg_left a3 h3,mul_le_mul_of_nonneg_left k1 (sub_nonneg.2 h2)]
lemma rad {t l} (o : Ok t) (hl : l<3) : 0≤(∫ r in (0:ℝ)..4,rf t l r (u r^2) (v r^2))+∑ k∈range 3,Mo t l k 60000 u^2 := by
  have uc : Continuous u := continuous_iff_continuousAt.2 fun r => (d r).continuousAt
  have I a b : IntervalIntegrable (fun r => rf t l r (u r^2) (v r^2)) volume a b := by unfold rf; /-> ⊢ IntervalIntegrable (fun r => r ^ 2 * th t r / 2 * v r ^ 2 + (r ^ 2 * scr t r - ↑(nz t) * r + ↑l * (↑l + 1) * th t r / 2) * u r ^ 2) volume a b -/ ci
  let y (n a : ℕ) := if a=0 then u (rg n) else Mo t l (a-1) n u
  have key n (hn : n≤60000) : -(∑ a∈range 4,∑ b∈range 4,y n a*ww t l n a b*y n b)≤∫ r in (0:ℝ)..rg n,rf t l r (u r^2) (v r^2) := by
    induction n with
    | zero =>
      --> hn : 0 ≤ 60000
      --> ⊢ -∑ a ∈ range 4, ∑ b ∈ range 4, y 0 a * ww t l 0 a b * y 0 b ≤ ∫ (r : ℝ) in 0..rg 0, rf t l r (u r ^ 2) (v r ^ 2)
      have e : ∫ r in (0:ℝ)..rg 0,(-cf t)*(u r^2+2*r*u r*v r)=(-cf t)*(rg 0*u (rg 0)^2)-(-cf t)*(0*u 0^2) :=
        intervalIntegral.integral_eq_sub_of_hasDerivAt (f:=fun r => (-cf t)*(r*u r^2)) (fun r _ => (((hasDerivAt_id' r).fun_mul ((d r).fun_pow 2)).const_mul (-cf t)).congr_deriv (by push_cast; ring)) (by ci)
      refine le_trans ?_ (e.ge.trans (intervalIntegral.integral_mono_on (rg_p 0).le (by ci) (I _ _) fun r hr => ?_))
      --> ⊢ … ≤ -cf t * (rg 0 * u (rg 0) ^ 2) - -cf t * (0 * u 0 ^ 2)
      · simp [y,Mo,sum_range_succ]; /-> ⊢ cf t * (rg 0 * u (rg 0) ^ 2) ≤ u (rg 0) * ww t l 0 0 0 * u (rg 0) -/ nlinarith [o.fst.2 l hl,sq_nonneg (u (rg 0))]
      --> r : ℝ;  hr : r ∈ Set.Icc 0 (rg 0)
      --> ⊢ -cf t * (u r ^ 2 + 2 * r * u r * v r) ≤ rf t l r (u r ^ 2) (v r ^ 2)
      have a := o.fst.1.trans (th_a t hr.2)
      --> a : 4 * cf t ≤ th t r
      have b : 0≤ cf t := by have := rg_p 0; unfold cf; /-> this : 0 < rg 0  ⊢ 0 ≤ 2 * ↑(nz t) * rg 0 -/ positivity
      have z : nz t*r≤ cf t/2 := by unfold cf; /-> ⊢ ↑(nz t) * r ≤ 2 * ↑(nz t) * rg 0 / 2 -/ nlinarith [hr.2,(nz t).cast_nonneg (α:=ℝ)]
      have := th_p t r; have := (abs_nonneg _).trans (scr_p o.p t r)
      --> this✝ : 0 ≤ th t r;  this : 0 ≤ scr t r
      have : 0≤(r^2*scr t r+l*(l+1)*th t r/2)*u r^2 := by positivity
      unfold rf
      --> ⊢ … ≤ r ^ 2 * th t r / 2 * v r ^ 2 + (r ^ 2 * scr t r - ↑(nz t) * r + ↑l * (↑l + 1) * th t r / 2) * u r ^ 2
      linarith [mul_nonneg b (sq_nonneg (u r+2*r*v r)),mul_le_mul_of_nonneg_left a (sq_nonneg (r*v r)),mul_le_mul_of_nonneg_left z (sq_nonneg (u r))]
    | succ n ih =>
      --> ih : n ≤ 60000 → -∑ a ∈ range 4, ∑ b ∈ range 4, y n a * ww t l n a b * y n b ≤ ∫ (r : ℝ) in 0..rg n, rf t l r (u r ^ 2) (v r ^ 2)
      --> hn : n + 1 ≤ 60000
      --> ⊢ -∑ a ∈ range 4, ∑ b ∈ range 4, y (n + 1) a * ww t l (n + 1) a b * y (n + 1) b ≤ ∫ (r : ℝ) in 0..rg (n + 1), rf t l r (u r ^ 2) (v r ^ 2)
      have ih := ih (by omega)
      --> ih : -∑ a ∈ range 4, ∑ b ∈ range 4, y n a * ww t l n a b * y n b ≤ ∫ (r : ℝ) in 0..rg n, rf t l r (u r ^ 2) (v r ^ 2)
      obtain ⟨h1,h2,h3,h4⟩ := o.cell l hl n hn
      --> h1 : 0 ≤ ee t l n;  h2 : ee t l n ≤ rg n ^ 2 * pp t n;  h3 : 0 ≤ qq t l n + ee t l n
      --> h4 : psd 6 (cm t l n)
      have h : rg n<rg (n+1) := rg_m (by omega)
      have H := sub_pos.2 h; have R := rg_p n
      --> H : 0 < rg (n + 1) - rg n;  R : 0 < rg n
      obtain ⟨m,hm⟩ : ∃ m,∫ r in rg n..rg (n+1),u r=(rg (n+1)-rg n)*(u (rg n)+m) := ⟨(∫ r in rg n..rg (n+1),u r)/(rg (n+1)-rg n)-u (rg n),by field_simp; /-> ⊢ ∫ (r : ℝ) in rg n..rg (n + 1), u r = (rg (n + 1) - rg n) * u (rg n) + ((∫ (r : ℝ) in rg n..rg (n + 1), u r) - (rg (n + 1) - rg n) * u (rg n)) -/ ring⟩
      have ep : rg n^2*tht t (n+1)/2/(rg (n+1)-rg n)=rg n^2*pp t n := by unfold pp; /-> ⊢ rg n ^ 2 * tht t (n + 1) / 2 / (rg (n + 1) - rg n) = rg n ^ 2 * (tht t (n + 1) / 2 / (rg (n + 1) - rg n)) -/ ring
      have k := (cell1 d c h h1 (h2.trans ep.ge) h3 hm).trans (intervalIntegral.integral_mono_on h.le (by ci) (I _ _) fun r ⟨a,b⟩ => by
        --> r : ℝ;  x✝ : r ∈ Set.Icc (rg n) (rg (n + 1));  a : rg n ≤ r;  b : r ≤ rg (n + 1)
        --> ⊢ rg n ^ 2 * tht t (n + 1) / 2 * v r ^ 2 + (qt t n + ↑l * (↑l + 1) * tht t (n + 1) / 2) * u r ^ 2 ≤ rf t l r (u r ^ 2) (v r ^ 2)
        have r0 := R.le.trans a
        --> r0 : 0 ≤ r
        have := th_a t b; have := th_p t (rg (n+1))
        --> this✝ : th t (rg (n + 1)) ≤ th t r;  this : 0 ≤ th t (rg (n + 1))
        have s := mul_le_mul a (scr_a o r0 b) ((abs_nonneg _).trans (scr_p o.p _ _)) r0
        --> s : rg n * scr t (rg (n + 1)) ≤ r * scr t r
        have : qt t n≤ r^2*scr t r-nz t*r := by
          refine le_trans (b:=r*(rg n*scr t (rg (n+1))-nz t)) ?_ (by linarith [mul_le_mul_of_nonneg_left s r0])
          --> ⊢ qt t n ≤ r * (rg n * scr t (rg (n + 1)) - ↑(nz t))
          rcases le_total 0 (rg n*scr t (rg (n+1))-nz t) with z|z
          --> z : 0 ≤ rg n * scr t (rg (n + 1)) - ↑(nz t)
          exacts [(min_le_left _ _).trans (mul_le_mul_of_nonneg_right a z),(min_le_right _ _).trans (mul_le_mul_of_nonpos_right b z)]
        unfold rf tht; /-> ⊢ rg n ^ 2 * th t (rg (n + 1)) / 2 * v r ^ 2 + (qt t n + ↑l * (↑l + 1) * th t (rg (n + 1)) / 2) * u r ^ 2 ≤ r ^ 2 * th t r / 2 * v r ^ 2 + (r ^ 2 * scr t r - ↑(nz t) * r + ↑l * (↑l + 1) * th t r / 2) * u r ^ 2 -/ gcongr)
      --> k : (rg n ^ 2 * tht t (n + 1) / 2 / (rg (n + 1) - rg n) - ee t l n) * (u (rg (n + 1)) - u (rg n)) ^ 2 + ee t l n * m ^ 2 + (qt t n + ↑l * (↑l + 1) * tht t (n + 1) / 2) * (rg (n + 1) - rg n) * (u (rg n) + m) ^ 2 ≤ ∫ (u_1 : ℝ) in rg n..rg (n + 1), rf t l u_1 (u u_1 ^ 2) (v u_1 ^ 2)
      rw [ep,← qq] at k
      --> k : (rg n ^ 2 * pp t n - ee t l n) * (u (rg (n + 1)) - u (rg n)) ^ 2 + ee t l n * m ^ 2 + qq t l n * (u (rg n) + m) ^ 2 ≤ …
      rw [← intervalIntegral.integral_add_adjacent_intervals (I 0 (rg n)) (I _ _)]
      --> ⊢ … ≤ (∫ (x : ℝ) in 0..rg n, rf t l x (u x ^ 2) (v x ^ 2)) + ∫ (x : ℝ) in rg n..rg (n + 1), rf t l x (u x ^ 2) (v x ^ 2)
      refine le_trans ?_ (add_le_add ih k)
      --> ⊢ … ≤ -∑ a ∈ range 4, ∑ b ∈ range 4, y n a * ww t l n a b * y n b + ((rg n ^ 2 * pp t n - ee t l n) * (u (rg (n + 1)) - u (rg n)) ^ 2 + ee t l n * m ^ 2 + qq t l n * (u (rg n) + m) ^ 2)
      have := h4 fun a => if a=4 then u (rg (n+1))-u (rg n) else if a=5 then m else y n a
      --> this : 0 ≤ ∑ i ∈ range 6, ∑ j ∈ range 6, (if i = 4 then u (rg (n + 1)) - u (rg n) else if i = 5 then m else y n i) * cm t l n i j * if j = 4 then u (rg (n + 1)) - u (rg n) else if j = 5 then m else y n j
      have e k : Mo t l k (n+1) u=Mo t l k n u+gg t l k n*((rg (n+1)-rg n)*(u (rg n)+m)) := by rw [← hm]; /-> ⊢ Mo t l k (n + 1) u = Mo t l k n u + gg t l k n * ∫ (r : ℝ) in rg n..rg (n + 1), u r -/ exact sum_range_succ _ _
      simp [sum_range_succ,cm,trt,tr,y,e] at this ⊢
      linarith only [this]
  have := key 60000 le_rfl
  --> this : -∑ a ∈ range 4, ∑ b ∈ range 4, y 60000 a * ww t l 60000 a b * y 60000 b ≤ ∫ (r : ℝ) in 0..rg 60000, rf t l r (u r ^ 2) (v r ^ 2)
  have w k : ws t l k 0=0 := by rw [ws]; /-> ⊢ (if 0 = 0 then 0 else ws t l k (0 - 1) + wd t l k (0 - 1)) = 0 -/ simp
  simp [sum_range_succ,ww,w,rg_e,y] at this ⊢
  --> this : -(Mo t l 1 60000 u * Mo t l 1 60000 u) ≤ (Mo t l 2 60000 u * Mo t l 2 60000 u + ∫ (r : ℝ) in 0..4, rf t l r (u r ^ 2) (v r ^ 2)) + Mo t l 0 60000 u * Mo t l 0 60000 u
  --> ⊢ 0 ≤ … + (Mo t l 0 60000 u ^ 2 + Mo t l 1 60000 u ^ 2 + Mo t l 2 60000 u ^ 2)
  linarith
end
lemma polar {F : Space → ℝ} {a} (h : HI F a) : IntegrableOn (fun r : ℝ => r^2*∫ x,F (r • x.1) ∂sm) (Set.Ioi 0) ∧ ∫ r in Set.Ioi (0:ℝ),r^2*∫ x,F (r • x.1) ∂sm=a := by
  have m := (volume : Measure Space).measurePreserving_homeomorphUnitSphereProd
  --> m : MeasurePreserving (⇑(homeomorphUnitSphereProd Space)) (Measure.comap Subtype.val volume) (volume.toSphere.prod (Measure.volumeIoiPow (Module.finrank ℝ Space - 1)))
  rw [show Module.finrank ℝ Space-1=2 by simp] at m
  --> m : MeasurePreserving (⇑(homeomorphUnitSphereProd Space)) (Measure.comap Subtype.val volume) (volume.toSphere.prod (Measure.volumeIoiPow 2))
  let G (p : Sp×Set.Ioi (0:ℝ)) := F (p.2.1 • p.1.1)
  have e x : G (homeomorphUnitSphereProd Space x)=F x := by
    have : ‖x.1‖≠0 := norm_ne_zero_iff.2 x.2
    simp [G,smul_smul,this]
  have M := (measurableSet_singleton (0:Space)).compl
  --> M : MeasurableSet {0}ᶜ
  have i : Integrable G (sm.prod (.volumeIoiPow 2)) := by
    rw [← m.integrable_comp_emb (Homeomorph.measurableEmbedding _)]
    --> ⊢ Integrable (G ∘ ⇑(homeomorphUnitSphereProd Space)) (Measure.comap Subtype.val volume)
    simp only [Function.comp_def,e]
    --> ⊢ Integrable (fun x => F ↑x) (Measure.comap Subtype.val volume)
    exact (integrableOn_iff_comap_subtypeVal M).1 h.1.integrableOn
  have j := m.integral_comp (Homeomorph.measurableEmbedding _) G
  --> j : ∫ (x : ↑{0}ᶜ), G ((homeomorphUnitSphereProd Space) x) ∂Measure.comap Subtype.val volume = ∫ (y : ↑(Metric.sphere 0 1) × ↑(Set.Ioi 0)), G y ∂volume.toSphere.prod (Measure.volumeIoiPow 2)
  simp only [e] at j
  --> j : ∫ (x : ↑{0}ᶜ), F ↑x ∂Measure.comap Subtype.val volume = …
  rw [integral_subtype_comap M,restrict_compl_singleton,h.2,integral_prod_symm _ i] at j
  --> j : a = ∫ (y : ↑(Set.Ioi 0)), ∫ (x : ↑Sp), G (x, y) ∂sm ∂Measure.volumeIoiPow 2
  have k := i.integral_prod_right
  --> k : Integrable (fun y => ∫ (x : ↑Sp), G (x, y) ∂sm) (Measure.volumeIoiPow 2)
  unfold Measure.volumeIoiPow at j k
  --> j : a = ∫ (y : ↑(Set.Ioi 0)), ∫ (x : ↑Sp), G (x, y) ∂sm ∂(Measure.comap Subtype.val volume).withDensity fun r => ENNReal.ofReal (↑r ^ 2)
  --> k : Integrable … ((Measure.comap Subtype.val volume).withDensity fun r => ENNReal.ofReal (↑r ^ 2))
  rw [integrable_withDensity_iff_integrable_smul' (by fun_prop) (by simp)] at k
  --> k : Integrable (fun x => (ENNReal.ofReal (↑x ^ 2)).toReal • ∫ (x_1 : ↑Sp), G (x_1, x) ∂sm) (Measure.comap Subtype.val volume)
  rw [integral_withDensity_eq_integral_toReal_smul (by fun_prop) (by simp)] at j
  --> j : a = ∫ (x : ↑(Set.Ioi 0)), (ENNReal.ofReal (↑x ^ 2)).toReal • ∫ (x_1 : ↑Sp), G (x_1, x) ∂sm ∂Measure.comap Subtype.val volume
  simp only [ENNReal.toReal_ofReal (sq_nonneg _)] at j k
  --> j : a = ∫ (x : ↑(Set.Ioi 0)), ↑x ^ 2 • ∫ (x_1 : ↑Sp), G (x_1, x) ∂sm ∂Measure.comap Subtype.val volume
  --> k : Integrable (fun x => ↑x ^ 2 • ∫ (x_1 : ↑Sp), G (x_1, x) ∂sm) (Measure.comap Subtype.val volume)
  exact ⟨(integrableOn_iff_comap_subtypeVal measurableSet_Ioi).2 k,by rw [← integral_subtype_comap measurableSet_Ioi]; /-> ⊢ ∫ (x : ↑(Set.Ioi 0)), ↑x ^ 2 * ∫ (x_1 : ↑Sp), F (↑x • ↑x_1) ∂sm ∂Measure.comap Subtype.val volume = a -/ exact j.symm⟩
def St (n : ℕ) (g : ℕ → ℝ) (r : ℝ) := ∑ i∈range n,(Set.Ioc (rg i) (rg (i+1))).indicator (fun _ => g i) r
lemma St_sq (n g r) : St n g r^2=St n (fun i => g i^2) r := by
  unfold St; rw [sq,sum_mul]; refine sum_congr rfl fun i hi => ?_
  --> i : ℕ;  hi : i ∈ range n
  --> ⊢ (Set.Ioc (rg i) (rg (i + 1))).indicator (fun x => g i) r * ∑ i ∈ range n, (Set.Ioc (rg i) (rg (i + 1))).indicator (fun x => g i) r = (Set.Ioc (rg i) (rg (i + 1))).indicator (fun x => (fun i => g i ^ 2) i) r
  by_cases h : r∈Set.Ioc (rg i) (rg (i+1))
  --> h : r ∈ Set.Ioc (rg i) (rg (i + 1))
  · rw [sum_eq_single_of_mem i hi fun j _ e => Set.indicator_of_notMem (fun k => ?_) _]
    --> ⊢ (Set.Ioc (rg i) (rg (i + 1))).indicator (fun x => g i) r * (Set.Ioc (rg i) (rg (i + 1))).indicator (fun x => g i) r = (Set.Ioc (rg i) (rg (i + 1))).indicator (fun x => (fun i => g i ^ 2) i) r
    · simp only [Set.indicator_of_mem h,sq]
    --> j : ℕ;  x✝ : j ∈ range n;  e : j ≠ i;  k : r ∈ Set.Ioc (rg j) (rg (j + 1))  ⊢ False
    have := rg_m.lt_iff_lt.1 (h.1.trans_le k.2); have := rg_m.lt_iff_lt.1 (k.1.trans_le h.2); /-> this✝ : i < j + 1;  this : j < i + 1 -/ omega
  --> h : r ∉ Set.Ioc (rg i) (rg (i + 1))
  · simp only [Set.indicator_of_notMem h,zero_mul]
lemma St_int (n g) {u : ℝ → ℝ} (c : ContinuousOn u (Set.Ioi 0)) : IntegrableOn (fun r => St n g r*u r) (Set.Ioi 0) ∧ ∫ r in Set.Ioi 0,St n g r*u r=∑ i∈range n,g i*∫ r in rg i..rg (i+1),u r := by
  simp only [St,sum_mul,← Set.indicator_mul_left]
  --> ⊢ IntegrableOn (fun r => ∑ x ∈ range n, (Set.Ioc (rg x) (rg (x + 1))).indicator (fun j => g x * u j) r) (Set.Ioi 0) volume ∧ ∫ (r : ℝ) in Set.Ioi 0, ∑ x ∈ range n, (Set.Ioc (rg x) (rg (x + 1))).indicator (fun j => g x * u j) r = …
  have I i : IntegrableOn ((Set.Ioc (rg i) (rg (i+1))).indicator fun r => g i*u r) (Set.Ioi 0) :=
    (((continuousOn_const.mul (c.mono fun r (h : r∈Set.Icc (rg i) (rg (i+1))) => (rg_p i).trans_le h.1)).integrableOn_Icc.mono_set Set.Ioc_subset_Icc_self).integrable_indicator measurableSet_Ioc).integrableOn
  refine ⟨integrable_finset_sum _ fun i _ => I i,?_⟩
  --> ⊢ ∫ (r : ℝ) in Set.Ioi 0, ∑ x ∈ range n, (Set.Ioc (rg x) (rg (x + 1))).indicator (fun j => g x * u j) r = ∑ i ∈ range n, g i * ∫ (r : ℝ) in rg i..rg (i + 1), u r
  rw [integral_finset_sum _ fun i _ => I i]; refine sum_congr rfl fun i _ => ?_
  --> i : ℕ;  x✝ : i ∈ range n
  --> ⊢ ∫ (a : ℝ) in Set.Ioi 0, (Set.Ioc (rg i) (rg (i + 1))).indicator (fun r => g i * u r) a = …
  rw [setIntegral_indicator measurableSet_Ioc,Set.inter_eq_right.2 (by intro r h; exact (rg_p i).trans h.1),integral_const_mul,intervalIntegral.integral_of_le (rg_m.monotone (by omega))]
def orb (t : ℕ) (a : Fin 4) (k : ℕ) (x : Space) := St 60000 (gg t (la a) k) ‖x‖/‖x‖^2/√(yn a)*ev (Yp a) (‖x‖⁻¹ • x)
lemma nsm {r : ℝ} (h : 0<r) (x : Sp) : ‖r • x.1‖=r := by simp [norm_smul,h.le]
lemma orb_s (t a k) {r : ℝ} (h : 0<r) (x : Sp) : orb t a k (r • x.1)=St 60000 (gg t (la a) k) r/r^2/√(yn a)*YY a x := by
  rw [orb,nsm h,inv_smul_smul₀ h.ne',YY,EV_a]
lemma orb_n (t a k) : MemLp (orb t a k) 2 ∧ ∫ x,orb t a k x^2=∑ i∈range 60000,gg t (la a) k i^2*(1/rg i-1/rg (i+1)) := by
  have S := St_int 60000 (fun i => gg t (la a) k i^2) (u:=fun r => (r^2)⁻¹) (.inv₀ (by fun_prop) fun r h => pow_ne_zero _ (ne_of_gt h))
  --> S : IntegrableOn (fun r => St 60000 (fun i => gg t (la a) k i ^ 2) r * (r ^ 2)⁻¹) (Set.Ioi 0) volume ∧ ∫ (r : ℝ) in Set.Ioi 0, St 60000 (fun i => gg t (la a) k i ^ 2) r * (r ^ 2)⁻¹ = ∑ i ∈ range 60000, gg t (la a) k i ^ 2 * ∫ (r : ℝ) in rg i..rg (i + 1), (r ^ 2)⁻¹
  simp only [← St_sq] at S
  --> S : IntegrableOn (fun r => St 60000 (gg t (la a) k) r ^ 2 * (r ^ 2)⁻¹) (Set.Ioi 0) volume ∧ ∫ (r : ℝ) in Set.Ioi 0, St 60000 (gg t (la a) k) r ^ 2 * (r ^ 2)⁻¹ = …
  have m n g : Measurable (St n g) := Finset.measurable_sum _ fun _ _ => measurable_const.indicator measurableSet_Ioc
  have m := m 60000 (gg t (la a) k)
  --> m : Measurable (St 60000 (gg t (la a) k))
  have c := (ev_c (Yp a)).continuous
  --> c : Continuous (ev (Yp a))
  have Y := yn_pos a
  --> Y : 0 < yn a
  have i : Integrable fun x : Space => (St 60000 (gg t (la a) k) ‖x‖/‖x‖^2/√(yn a))^2 := by
    rw [integrable_fun_norm_addHaar volume (f:=fun r => (St 60000 (gg t (la a) k) r/r^2/√(yn a))^2)]
    --> ⊢ IntegrableOn (fun y => y ^ (Module.finrank ℝ Space - 1) • (St 60000 (gg t (la a) k) y / y ^ 2 / √(yn a)) ^ 2) (Set.Ioi 0) volume
    refine IntegrableOn.congr_fun (S.1.div_const (√(yn a)^2)) (fun r (h : 0<r) => ?_) measurableSet_Ioi
    --> r : ℝ;  h : 0 < r
    --> ⊢ St 60000 (gg t (la a) k) r ^ 2 * (r ^ 2)⁻¹ / √(yn a) ^ 2 = r ^ (Module.finrank ℝ Space - 1) • (St 60000 (gg t (la a) k) r / r ^ 2 / √(yn a)) ^ 2
    simp; /-> ⊢ St 60000 (gg t (la a) k) r ^ 2 * (r ^ 2)⁻¹ / √(yn a) ^ 2 = r ^ 2 * (St 60000 (gg t (la a) k) r / r ^ 2 / √(yn a)) ^ 2 -/ field_simp
  obtain ⟨C,hC⟩ := (isCompact_closedBall (0:Space) 1).exists_bound_of_continuousOn (c.pow 2).continuousOn
  --> C : ℝ;  hC : ∀ x ∈ Metric.closedBall 0 1, ‖(ev (Yp a) ^ 2) x‖ ≤ C
  have j : Integrable fun x => orb t a k x^2 := by
    simp only [orb,mul_pow]
    --> ⊢ Integrable (fun x => (St 60000 (gg t (la a) k) ‖x‖ / ‖x‖ ^ 2 / √(yn a)) ^ 2 * ev (Yp a) (‖x‖⁻¹ • x) ^ 2) volume
    exact i.mul_bdd (c:=C) (Measurable.aestronglyMeasurable (by fun_prop)) (.of_forall fun x => hC _ (by simp [norm_smul,inv_mul_le_one]))
  refine ⟨(memLp_two_iff_integrable_sq (Measurable.aestronglyMeasurable (by unfold orb; fun_prop))).2 j,?_⟩
  --> ⊢ ∫ (x : Space), orb t a k x ^ 2 = ∑ i ∈ range 60000, gg t (la a) k i ^ 2 * (1 / rg i - 1 / rg (i + 1))
  rw [← (polar (.of j)).2]
  --> ⊢ ∫ (r : ℝ) in Set.Ioi 0, r ^ 2 * ∫ (x : ↑Sp), orb t a k (r • ↑x) ^ 2 ∂sm = …
  refine (setIntegral_congr_fun measurableSet_Ioi fun r (h : 0<r) => ?_).trans (S.2.trans (sum_congr rfl fun i _ => ?_))
  --> r : ℝ;  h : 0 < r
  --> ⊢ r ^ 2 * ∫ (x : ↑Sp), orb t a k (r • ↑x) ^ 2 ∂sm = St 60000 (gg t (la a) k) r ^ 2 * (r ^ 2)⁻¹
  · have : ∫ x,YY a x^2 ∂sm=yn a := by simp only [sq]; /-> ⊢ ∫ (x : ↑Sp), (YY a) x * (YY a) x ∂sm = yn a -/ rfl
    simp only [orb_s t a k h,mul_pow,integral_const_mul,this,div_pow,sq_sqrt Y.le]; /-> ⊢ r ^ 2 * (St 60000 (gg t (la a) k) r ^ 2 / (r ^ 2) ^ 2 / yn a * yn a) = … -/ field_simp
  --> i : ℕ;  x✝ : i ∈ range 60000  ⊢ gg t (la a) k i ^ 2 * ∫ (r : ℝ) in rg i..rg (i + 1), (r ^ 2)⁻¹ = …
  · have z r (h : r∈Set.uIcc (rg i) (rg (i+1))) : r≠0 := ((lt_min (rg_p _) (rg_p _)).trans_le h.1).ne'
    rw [intervalIntegral.integral_eq_sub_of_hasDerivAt (f:=fun r => -r⁻¹) (fun r h => by simpa using (hasDerivAt_inv (z r h)).fun_neg)]
    --> ⊢ gg t (la a) k i ^ 2 * (-(rg (i + 1))⁻¹ - -(rg i)⁻¹) = gg t (la a) k i ^ 2 * (1 / rg i - 1 / rg (i + 1))
    · ring
    --> ⊢ IntervalIntegrable (fun r => (r ^ 2)⁻¹) volume (rg i) (rg (i + 1))
    exact (ContinuousOn.inv₀ (by fun_prop) fun r h => pow_ne_zero 2 (z r h)).intervalIntegrable
def gr (w : Space → ℝ) (x : Space) := ∑ k,fderiv ℝ w x (ek k)^2
lemma lagr (L : Space →L[ℝ] ℝ) (x : Sp) : ∑ k,L (ek k)^2=L x^2+∑ k,L (vf k x)^2 := by
  have e : x.1=∑ k,x.1 k • ek k := by ext i; /-> i : Fin 3  ⊢ (↑x).ofLp i = (∑ k, (↑x).ofLp k • ek k).ofLp i -/ fin_cases i <;> simp [Fin.sum_univ_three]
  rw [congrArg L e]; simp [Fin.sum_univ_three,vf,ek]
  linear_combination -(L (ek 0)^2+L (ek 1)^2+L (ek 2)^2)*sp1 x
lemma atom {t} (o : Ok t) {w : Space → ℝ} (h : ContDiff ℝ 1 w) (L : MemLp w 2) {E} (H : HI (fun x => th t ‖x‖*gr w x/2+(scr t ‖x‖-nz t/‖x‖)*w x^2) E) :
    0≤E+∑ a,∑ k∈range 3,(∫ x,orb t a k x*w x)^2 := by
  have c := h.continuous; have c' := h.continuous_fderiv (by simp)
  --> c : Continuous w;  c' : Continuous (fderiv ℝ w)
  let U (r : ℝ) : CS := ⟨fun x => w (r • x.1),by fun_prop⟩
  let V (r : ℝ) : CS := ⟨fun x => fderiv ℝ w (r • x.1) x.1,by fun_prop⟩
  have Uc : Continuous fun p : ℝ×Sp => U p.1 p.2 := by dsimp [U]; /-> ⊢ Continuous fun p => w (p.1 • ↑p.2) -/ fun_prop
  have Vc : Continuous fun p : ℝ×Sp => V p.1 p.2 := by dsimp [V]; /-> ⊢ Continuous fun p => (fderiv ℝ w (p.1 • ↑p.2)) ↑p.2 -/ fun_prop
  have d r x : HasDerivAt (U · x) (V r x) r := (h.differentiable (by simp) _).hasFDerivAt.comp_hasDerivAt r (by simpa using (hasDerivAt_id r).smul_const x.1)
  let u a r := BB (U r) (YY a)
  let v a r := BB (V r) (YY a)
  have uc a : Continuous (u a) := scont (Uc.mul (by fun_prop))
  have vc a : Continuous (v a) := scont (Vc.mul (by fun_prop))
  have du a r : HasDerivAt (u a) (v a r) r := sder (F:=fun r x => U r x*YY a x) (G:=fun r x => V r x*YY a x) (fun _ => by fun_prop) (Vc.mul (by fun_prop)) (fun r x => (d r x).mul_const _) r
  have re f x : rem f x=f x-∑ a,BB f (YY a)/yn a*YY a x := by simp [rem]
  let G (r : ℝ) (x : Sp) := rf t 2 r (rem (U r) x^2) (rem (V r) x^2)
  have Gc : Continuous fun p : ℝ×Sp => G p.1 p.2 := by
    have a : Continuous fun p : ℝ×Sp => rem (U p.1) p.2 := by simp only [re]; /-> ⊢ Continuous fun p => (U p.1) p.2 - ∑ a, (BB (U p.1)) (YY a) / yn a * (YY a) p.2 -/ exact Uc.sub (continuous_finset_sum _ fun a _ => ((uc a).fst'.div_const _).mul (by fun_prop))
    have b : Continuous fun p : ℝ×Sp => rem (V p.1) p.2 := by simp only [re]; /-> ⊢ Continuous fun p => (V p.1) p.2 - ∑ a, (BB (V p.1)) (YY a) / yn a * (YY a) p.2 -/ exact Vc.sub (continuous_finset_sum _ fun a _ => ((vc a).fst'.div_const _).mul (by fun_prop))
    exact .add (.mul (by fun_prop) (b.pow 2)) (.mul (by fun_prop) (a.pow 2))
  have k1 : 0≤∫ r in (0:ℝ)..4,∫ x,G r x ∂sm := by
    rw [intervalIntegral.integral_of_le (by norm_num),integral_integral_swap]
    --> ⊢ 0 ≤ ∫ (y : ↑Sp), ∫ (x : ℝ) in Set.Ioc 0 4, G x y ∂volume ∂sm
    · refine integral_nonneg fun x => ?_
      --> x : ↑Sp  ⊢ 0 x ≤ ∫ (x_1 : ℝ) in Set.Ioc 0 4, G x_1 x ∂volume
      have := rad (u:=fun r => rem (U r) x) (v:=fun r => rem (V r) x) (l:=2) (fun r => by simp only [re]; exact (d r x).sub (HasDerivAt.fun_sum fun a _ => ((du a r).div_const _).mul_const _)) (by simp only [re]; exact (Vc.comp (.prodMk_left x)).sub (continuous_finset_sum _ fun a _ => ((vc a).div_const _).mul continuous_const)) o (by omega)
      --> this : 0 ≤ (∫ (r : ℝ) in 0..4, rf t 2 r ((rem (U r)) x ^ 2) ((rem (V r)) x ^ 2)) + ∑ k ∈ range 3, (Mo t 2 k 60000 fun r => (rem (U r)) x) ^ 2
      rwa [sum_eq_zero fun k hk => by rw [Mo,sum_eq_zero fun i hi => by rw [o.z k (mem_range.1 hk) i (mem_range.1 hi),zero_mul]]; simp,add_zero,intervalIntegral.integral_of_le (by norm_num)] at this
    --> ⊢ Integrable (Function.uncurry G) ((volume.restrict (Set.Ioc 0 4)).prod sm)
    · rw [Measure.restrict_prod_eq_prod_univ]
      --> ⊢ Integrable (Function.uncurry G) ((volume.prod sm).restrict (Set.Ioc 0 4 ×ˢ Set.univ))
      exact (Gc.continuousOn.integrableOn_compact (isCompact_Icc.prod isCompact_univ)).mono_set (Set.prod_mono Set.Ioc_subset_Icc_self le_rfl)
  have k2 a k : (∫ x,orb t a k x*w x)^2=Mo t (la a) k 60000 (u a)^2/yn a := by
    rw [← sq_sqrt (yn_pos a).le,← div_pow]; refine congrArg (·^2) ?_
    --> ⊢ ∫ (x : Space), orb t a k x * w x = Mo t (la a) k 60000 (u a) / √(yn a)
    rw [← (polar (F:=fun x => orb t a k x*w x) (.of ((orb_n t a k).1.integrable_mul L))).2,Mo,← (St_int _ _ (uc a).continuousOn).2,← integral_div]
    --> ⊢ ∫ (r : ℝ) in Set.Ioi 0, r ^ 2 * ∫ (x : ↑Sp), orb t a k (r • ↑x) * w (r • ↑x) ∂sm = ∫ (a_1 : ℝ) in Set.Ioi 0, St 60000 (gg t (la a) k) a_1 * u a a_1 / √(yn a)
    refine setIntegral_congr_fun measurableSet_Ioi fun r (h : 0<r) => ?_
    --> r : ℝ;  h : 0 < r
    --> ⊢ r ^ 2 * ∫ (x : ↑Sp), orb t a k (r • ↑x) * w (r • ↑x) ∂sm = St 60000 (gg t (la a) k) r * u a r / √(yn a)
    simp only [orb_s t a k h,mul_assoc,integral_const_mul]
    --> ⊢ r ^ 2 * (St 60000 (gg t (la a) k) r / r ^ 2 / √(yn a) * ∫ (a_1 : ↑Sp), (YY a) a_1 * w (r • ↑a_1) ∂sm) = …
    rw [show ∫ x,YY a x*w (r • x.1) ∂sm=u a r from BB_s (YY a) (U r)]; /-> ⊢ r ^ 2 * (St 60000 (gg t (la a) k) r / r ^ 2 / √(yn a) * u a r) = St 60000 (gg t (la a) k) r * u a r / √(yn a) -/ field_simp
  have k3 := sum_nonneg (s:=univ) fun a _ => div_nonneg (rad (l:=la a) (du a) (vc a) o (by unfold la; split_ifs <;> omega)) (yn_pos a).le
  --> k3 : 0 ≤ ∑ i, ((∫ (r : ℝ) in 0..4, rf t (la i) r (u i r ^ 2) (v i r ^ 2)) + ∑ k ∈ range 3, Mo t (la i) k 60000 (u i) ^ 2) / yn i
  simp only [add_div,sum_add_distrib,sum_div,← k2] at k3
  --> k3 : 0 ≤ ∑ x, (∫ (r : ℝ) in 0..4, rf t (la x) r (u x r ^ 2) (v x r ^ 2)) / yn x + ∑ x, ∑ x_1 ∈ range 3, (∫ (x_2 : Space), orb t x x_1 x_2 * w x_2) ^ 2
  have rc a : Continuous fun r => rf t (la a) r (u a r^2) (v a r^2)/yn a := .div_const (.add (.mul (by fun_prop) ((vc a).pow 2)) (.mul (by fun_prop) ((uc a).pow 2))) _
  have sc := continuous_finset_sum univ fun a _ => rc a
  --> sc : Continuous fun a => ∑ i, rf t (la i) a (u i a ^ 2) (v i a ^ 2) / yn i
  suffices ∫ r in (0:ℝ)..4,((∫ x,G r x ∂sm)+∑ a,rf t (la a) r (u a r^2) (v a r^2)/yn a)≤E by
    --> this : ∫ (r : ℝ) in 0..4, ∫ (x : ↑Sp), G r x ∂sm + ∑ a, rf t (la a) r (u a r ^ 2) (v a r ^ 2) / yn a ≤ E
    rw [intervalIntegral.integral_add ((scont Gc).intervalIntegrable _ _) (sc.intervalIntegrable _ _),intervalIntegral.integral_finset_sum fun a _ => (rc a).intervalIntegrable _ _] at this
    --> this : (∫ (x : ℝ) in 0..4, ∫ (x_1 : ↑Sp), G x x_1 ∂sm) + ∑ i, ∫ (x : ℝ) in 0..4, rf t (la i) x (u i x ^ 2) (v i x ^ 2) / yn i ≤ E
    simp only [intervalIntegral.integral_div] at this; /-> this : … + ∑ x, (∫ (x_1 : ℝ) in 0..4, rf t (la x) x_1 (u x x_1 ^ 2) (v x x_1 ^ 2)) / yn x ≤ E -/ linarith
  obtain ⟨I,e⟩ := polar H
  --> I : IntegrableOn (fun r => r ^ 2 * ∫ (x : ↑Sp), th t ‖r • ↑x‖ * gr w (r • ↑x) / 2 + (scr t ‖r • ↑x‖ - ↑(nz t) / ‖r • ↑x‖) * w (r • ↑x) ^ 2 ∂sm) (Set.Ioi 0) volume
  --> e : ∫ (r : ℝ) in Set.Ioi 0, r ^ 2 * ∫ (x : ↑Sp), th t ‖r • ↑x‖ * gr w (r • ↑x) / 2 + (scr t ‖r • ↑x‖ - ↑(nz t) / ‖r • ↑x‖) * w (r • ↑x) ^ 2 ∂sm = E
  rw [← e,intervalIntegral.integral_of_le (by norm_num),← integral_inter_add_diff (measurableSet_Iic (a:=4)) I]
  refine le_add_of_le_of_nonneg (setIntegral_mono_on ((scont Gc).add sc).integrableOn_Ioc (I.mono_set Set.Ioc_subset_Ioi_self) measurableSet_Ioc fun r ⟨r0,_⟩ => ?_) (setIntegral_nonneg (measurableSet_Ioi.diff measurableSet_Iic) fun r hr => mul_nonneg (sq_nonneg _) (integral_nonneg fun x => ?_))
  swap
  --> r : ℝ;  hr : r ∈ Set.Ioi 0 \ Set.Iic 4;  x : ↑Sp
  --> ⊢ 0 x ≤ th t ‖r • ↑x‖ * gr w (r • ↑x) / 2 + (scr t ‖r • ↑x‖ - ↑(nz t) / ‖r • ↑x‖) * w (r • ↑x) ^ 2
  · simp only [nsm hr.1,gr,Pi.zero_apply]; have := tail_p o (le_of_not_ge hr.2); have := th_p t r; /-> this✝ : 0 ≤ scr t r - ↑(nz t) / r;  this : 0 ≤ th t r  ⊢ 0 ≤ (th t r * ∑ k, (fderiv ℝ w (r • ↑x)) (ek k) ^ 2) / 2 + (scr t r - ↑(nz t) / r) * w (r • ↑x) ^ 2 -/ positivity
  --> r : ℝ;  x✝ : r ∈ Set.Ioc 0 4;  r0 : 0 < r;  right✝ : r ≤ 4
  --> ⊢ … ≤ r ^ 2 * ∫ (x : ↑Sp), th t ‖r • ↑x‖ * gr w (r • ↑x) / 2 + (scr t ‖r • ↑x‖ - ↑(nz t) / ‖r • ↑x‖) * w (r • ↑x) ^ 2 ∂sm
  have hw : ContDiff ℝ 1 fun x => w (r • x) := by fun_prop
  have g := mul_le_mul_of_nonneg_left (sgap2 hw (U r) rfl) (th_p t r)
  --> g : th t r * (6 * (BB (rem (U r))) (rem (U r)) + ∑ a, ↑(la a) * (↑(la a) + 1) * ((BB (U r)) (YY a) ^ 2 / yn a)) ≤ th t r * ∑ k, (BB (rs (Lo k fun x => w (r • x)) ⋯)) (rs (Lo k fun x => w (r • x)) ⋯)
  let W k := rs _ (Lo_c k hw)
  have We k x : W k x=r*fderiv ℝ w (r • x.1) (vf k x) := by simp [W,rs,Lo,fderiv_comp_smul]
  letI : MeasureSpace Sp := ⟨sm⟩
  have B (f : CS) : HI (fun x => f x^2) (BB f f) := ⟨sint (by fun_prop),by simp only [sq]; /-> f : CS  ⊢ ∫ (x : ↑Sp), f x * f x = (BB f) f -/ rfl⟩
  have e1 : ∫ x,G r x ∂sm=rf t 2 r (BB (rem (U r)) (rem (U r))) (BB (rem (V r)) (rem (V r))) := (((B _).mul _).add ((B _).mul _)).2
  have e2 := (((B (V r)).mul (r^2*th t r/2)).add ((B (U r)).mul (r^2*scr t r-nz t*r))).add ((HI.sum univ fun k _ => B (W k)).mul (th t r/2))
  --> e2 : HI (fun x => r ^ 2 * th t r / 2 * (V r) x ^ 2 + (r ^ 2 * scr t r - ↑(nz t) * r) * (U r) x ^ 2 + th t r / 2 * ∑ i, (W i) x ^ 2) (r ^ 2 * th t r / 2 * (BB (V r)) (V r) + (r ^ 2 * scr t r - ↑(nz t) * r) * (BB (U r)) (U r) + th t r / 2 * ∑ i, (BB (W i)) (W i))
  beta_reduce
  rw [e1,← integral_const_mul]
  --> ⊢ rf t 2 r ((BB (rem (U r))) (rem (U r))) ((BB (rem (V r))) (rem (V r))) + … ≤ ∫ (a : ↑Sp), r ^ 2 * (th t ‖r • ↑a‖ * gr w (r • ↑a) / 2 + (scr t ‖r • ↑a‖ - ↑(nz t) / ‖r • ↑a‖) * w (r • ↑a) ^ 2) ∂sm
  refine le_trans ?_ (e2.cg (fun x => ?_) rfl).2.ge
  --> ⊢ … ≤ r ^ 2 * th t r / 2 * (BB (V r)) (V r) + (r ^ 2 * scr t r - ↑(nz t) * r) * (BB (U r)) (U r) + th t r / 2 * ∑ i, (BB (W i)) (W i)
  · rw [rem_n (U r),rem_n (V r)]; simp only [rf,Fin.sum_univ_four,u,v,W] at g ⊢; push_cast; /-> g : th t r * (6 * (BB (rem (U r))) (rem (U r)) + (↑(la 0) * (↑(la 0) + 1) * ((BB (U r)) (YY 0) ^ 2 / yn 0) + ↑(la 1) * (↑(la 1) + 1) * ((BB (U r)) (YY 1) ^ 2 / yn 1) + ↑(la 2) * (↑(la 2) + 1) * ((BB (U r)) (YY 2) ^ 2 / yn 2) + ↑(la 3) * (↑(la 3) + 1) * ((BB (U r)) (YY 3) ^ 2 / yn 3))) ≤ …  ⊢ (long) -/ linear_combination g/2
  --> x : ↑Sp
  --> ⊢ r ^ 2 * (th t ‖r • ↑x‖ * gr w (r • ↑x) / 2 + (scr t ‖r • ↑x‖ - ↑(nz t) / ‖r • ↑x‖) * w (r • ↑x) ^ 2) = r ^ 2 * th t r / 2 * (V r) x ^ 2 + (r ^ 2 * scr t r - ↑(nz t) * r) * (U r) x ^ 2 + th t r / 2 * ∑ i, (W i) x ^ 2
  · simp only [nsm r0,gr,lagr _ x]; simp only [We,Fin.sum_univ_three,U,V,ContinuousMap.coe_mk]; field_simp; ring
end
noncomputable section
open MeasureTheory Numerics Finset Real
def inb (x s : ℕ) (r : ℝ) := (x=0 ∨ (x:ℝ)≤16000*r+262144) ∧ (524288≤ x+s ∨ 16000*r+262144≤(x+s:ℕ))
lemma gap_le {c x s r} (h : inb x s r) (k : c≤524288) : (gap c x s:ℝ)≤256000000*(r-(c-262144)/16000)^2 := by
  unfold gap
  --> ⊢ ↑((x - c + (c - (x + s))) ^ 2) ≤ 256000000 * (r - (↑c - 262144) / 16000) ^ 2
  by_cases a : c<x
  --> a : c < x
  · have := h.1.resolve_left (by omega)
    --> this : ↑x ≤ 16000 * r + 262144
    rw [show c-(x+s)=0 by omega]; push_cast [a.le]
    --> ⊢ (↑x - ↑c + 0) ^ 2 ≤ 256000000 * (r - (↑c - 262144) / 16000) ^ 2
    have : (c:ℝ)<x := mod_cast a
    nlinarith
  --> a : ¬c < x
  rw [show x-c=0 by omega]
  --> ⊢ ↑((0 + (c - (x + s))) ^ 2) ≤ 256000000 * (r - (↑c - 262144) / 16000) ^ 2
  by_cases b : x+s<c
  --> b : x + s < c
  · have := h.2.resolve_left (by omega)
    --> this : 16000 * r + 262144 ≤ ↑(x + s)
    push_cast [b.le] at this ⊢
    --> this : 16000 * r + 262144 ≤ ↑x + ↑s
    --> ⊢ (0 + (↑c - (↑x + ↑s))) ^ 2 ≤ 256000000 * (r - (↑c - 262144) / 16000) ^ 2
    have : (x:ℝ)+s<c := mod_cast b
    nlinarith
  --> b : ¬x + s < c
  rw [show c-(x+s)=0 by omega]; simp; /-> ⊢ 0 ≤ (r - (↑c - 262144) / 16000) ^ 2 -/ positivity
lemma inb_s {x d r} (h : inb x (2^(d+1)) r) : ∃ a∈range 2,inb (x+a*2^d) (2^d) r := by
  rcases le_total (16000*r+262144) (x+2^d:ℕ) with a|a
  --> a : 16000 * r + 262144 ≤ ↑(x + 2 ^ d)
  · refine ⟨0,by simp,?_⟩; rw [zero_mul]; /-> ⊢ inb (x + 0) (2 ^ d) r -/ exact ⟨h.1,.inr a⟩
  --> a : ↑(x + 2 ^ d) ≤ 16000 * r + 262144
  · refine ⟨1,by simp,?_⟩; rw [one_mul]; /-> ⊢ inb (x + 2 ^ d) (2 ^ d) r -/ exact ⟨.inr a,by rw [show x+2^d+2^d=x+2^(d+1) by ring]; /-> ⊢ 524288 ≤ x + 2 ^ (d + 1) ∨ 16000 * r + 262144 ≤ ↑(x + 2 ^ (d + 1)) -/ exact h.2⟩
lemma tv_le (t j : ℕ) : th t (√j/16000) ≤ tv t j := by
  unfold tv; split_ifs; /-> h✝ : j < 1000000  ⊢ th t (√↑j / 16000) ≤ th t (√↑j / 16000) -/ rfl
  --> h✝ : ¬j < 1000000  ⊢ th t (√↑j / 16000) ≤ tb t (min 560000 (j / 8192))
  refine th_a _ (div_le_div_of_nonneg_right (sqrt_le_sqrt ?_) (by norm_num))
  --> ⊢ ↑(min 560000 (j / 8192)) * 8192 ≤ ↑j
  norm_cast; /-> ⊢ min 560000 (j / 8192) * 8192 ≤ j -/ omega
lemma part (n : ∀ i<36,∀ k<3,nx i k≤524288) (b : bad 19 0 0 0=0) (p : Space) : ∑ A∈range 36,th (ty A) ‖p-Rn A‖≤1 := by
  have B {s x y z} (a : inb x s (p 0)) (b : inb y s (p 1)) (c : inb z s (p 2)) : ∑ A∈range 36,th (ty A) ‖p-Rn A‖≤Numerics.box s x y z := by
    refine sum_le_sum fun i hi => le_trans (th_a _ ?_) (tv_le _ _)
    --> i : ℕ;  hi : i ∈ range 36
    --> ⊢ √↑(gap (nx i 0) x s + gap (nx i 1) y s + gap (nx i 2) z s) / 16000 ≤ ‖p - Rn i‖
    have n := n i (mem_range.1 hi)
    --> n : ∀ k < 3, nx i k ≤ 524288
    rw [div_le_iff₀ (by norm_num),sqrt_le_left (by positivity),mul_pow,nsq]
    --> ⊢ … ≤ ((p - Rn i).ofLp 0 ^ 2 + (p - Rn i).ofLp 1 ^ 2 + (p - Rn i).ofLp 2 ^ 2) * 16000 ^ 2
    simp [Rn,nuc]; /-> ⊢ ↑(gap (nx i 0) x s) + ↑(gap (nx i 1) y s) + ↑(gap (nx i 2) z s) ≤ ((p.ofLp 0 - (↑(nx i 0) - 262144) / 16000) ^ 2 + (p.ofLp 1 - (↑(nx i 1) - 262144) / 16000) ^ 2 + (p.ofLp 2 - (↑(nx i 2) - 262144) / 16000) ^ 2) * 16000 ^ 2 -/ linarith [gap_le a (n 0 (by omega)),gap_le b (n 1 (by omega)),gap_le c (n 2 (by omega))]
  have K d : ∀ x y z,bad d x y z=0 → inb x (2^d) (p 0) → inb y (2^d) (p 1) → inb z (2^d) (p 2) → ∑ A∈range 36,th (ty A) ‖p-Rn A‖≤1 := by
    induction d using Nat.strong_induction_on with | _ d ih =>
    --> ih : ∀ m < d, ∀ (x y z : ℕ), bad m x y z = 0 → inb x (2 ^ m) (p.ofLp 0) → inb y (2 ^ m) (p.ofLp 1) → inb z (2 ^ m) (p.ofLp 2) → ∑ A ∈ range 36, th (ty A) ‖p - Rn A‖ ≤ 1
    intro x y z h a b c
    --> x y z : ℕ;  h : bad d x y z = 0;  a : inb x (2 ^ d) (p.ofLp 0);  b : inb y (2 ^ d) (p.ofLp 1)
    --> c : inb z (2 ^ d) (p.ofLp 2)
    rw [bad] at h; split_ifs at h with k l
    --> k : Numerics.box (2 ^ d) x y z < 1;  h : 0 = 0
    · exact (B a b c).trans k.le
    --> k : ¬Numerics.box (2 ^ d) x y z < 1;  l : ¬d = 0
    --> h : ∑ a ∈ range 8, bad (d - 1) (x + a % 2 * 2 ^ (d - 1)) (y + a / 2 % 2 * 2 ^ (d - 1)) (z + a / 4 * 2 ^ (d - 1)) = 0
    obtain ⟨d,rfl⟩ := Nat.exists_eq_add_one_of_ne_zero l
    --> ih : ∀ m < d + 1, …;  a : inb x (2 ^ (d + 1)) (p.ofLp 0);  b : inb y (2 ^ (d + 1)) (p.ofLp 1)
    --> c : inb z (2 ^ (d + 1)) (p.ofLp 2);  k : ¬Numerics.box (2 ^ (d + 1)) x y z < 1;  l : ¬d + 1 = 0
    --> h : ∑ a ∈ range 8, bad (d + 1 - 1) (x + a % 2 * 2 ^ (d + 1 - 1)) (y + a / 2 % 2 * 2 ^ (d + 1 - 1)) (z + a / 4 * 2 ^ (d + 1 - 1)) = 0
    simp only [sum_eq_zero_iff,Nat.add_sub_cancel] at h
    --> h : ∀ i ∈ range 8, bad d (x + i % 2 * 2 ^ d) (y + i / 2 % 2 * 2 ^ d) (z + i / 4 * 2 ^ d) = 0
    obtain ⟨i,hi,a⟩ := inb_s a; obtain ⟨j,hj,b⟩ := inb_s b; obtain ⟨k,hk,c⟩ := inb_s c
    --> i : ℕ;  hi : i ∈ range 2;  a : inb (x + i * 2 ^ d) (2 ^ d) (p.ofLp 0);  j : ℕ;  hj : j ∈ range 2
    --> b : inb (y + j * 2 ^ d) (2 ^ d) (p.ofLp 1);  k : ℕ;  hk : k ∈ range 2
    --> c : inb (z + k * 2 ^ d) (2 ^ d) (p.ofLp 2)
    simp only [mem_range] at hi hj hk h
    --> hi : i < 2;  hj : j < 2;  hk : k < 2
    --> h : ∀ i < 8, bad d (x + i % 2 * 2 ^ d) (y + i / 2 % 2 * 2 ^ d) (z + i / 4 * 2 ^ d) = 0
    have h := h (i+2*j+4*k) (by omega)
    --> h : bad d (x + (i + 2 * j + 4 * k) % 2 * 2 ^ d) (y + (i + 2 * j + 4 * k) / 2 % 2 * 2 ^ d) (z + (i + 2 * j + 4 * k) / 4 * 2 ^ d) = 0
    rw [show (i+2*j+4*k)%2=i by omega,show (i+2*j+4*k)/2%2=j by omega,show (i+2*j+4*k)/4=k by omega] at h
    --> h : bad d (x + i * 2 ^ d) (y + j * 2 ^ d) (z + k * 2 ^ d) = 0
    exact ih d (by omega) _ _ _ h a b c
  apply K 19 0 0 0 b <;> simp [inb]
def KerOk := (∀ i<1800000,ker (kg i)*kg (i+1)≤1) ∧ ker (kg 1800000)≤0.000001
lemma ker_le (p : Pos) (h : KerOk) {r : ℝ} (r0 : 0<r) : ker r≤1/r+0.000001 := by
  have m i (l : kg i≤ r) : ker r≤ ker (kg i) := sum_le_sum fun k hk => by
    --> i : ℕ;  l : kg i ≤ r;  k : ℕ;  hk : k ∈ range 39
    --> ⊢ kc k * rexp (-ka k * r ^ 2) ≤ kc k * rexp (-ka k * kg i ^ 2)
    obtain ⟨a,b,_⟩ := p k (mem_range.1 hk)
    --> a : 0 < ka k;  b : 0 < kc k;  right✝ : ∀ t < 8, ∀ j < 2, 0 < sg t k j
    have : 0≤ kg i := by unfold kg; /-> ⊢ 0 ≤ if i = 0 then 0 else rexp (↑i / 100000 - 5) -/ positivity
    simp only [neg_mul]; /-> ⊢ kc k * rexp (-(ka k * r ^ 2)) ≤ kc k * rexp (-(ka k * kg i ^ 2)) -/ gcongr
  have z : 0≤ ker r := sum_nonneg fun k hk => mul_nonneg (p k (mem_range.1 hk)).2.1.le (exp_pos _).le
  rcases cover kg r (by simp [kg,r0.le]) 1800000 with a|⟨i,a,b,c⟩
  --> a : kg 1800000 ≤ r
  · linarith [m _ a,h.2,one_div_pos.2 r0]
  --> i : ℕ;  a : i < 1800000;  b : kg i ≤ r;  c : r ≤ kg (i + 1)
  · have := (le_div_iff₀ r0).2 ((mul_le_mul (m i b) c r0.le (z.trans (m i b))).trans (h.1 i a)); /-> this : ker r ≤ 1 / r -/ linarith
lemma hub_s (f : ℕ → ℝ) (h : ∀ i,0≤ f i) (n) : ∑ i∈range n,hub (f i)≤ hub (∑ i∈range n,f i) := by
  induction n with
  --> ⊢ ∑ i ∈ range 0, hub (f i) ≤ hub (∑ i ∈ range 0, f i)
  | zero => simp [hub]
  | succ n ih =>
    --> ih : ∑ i ∈ range n, hub (f i) ≤ hub (∑ i ∈ range n, f i)
    --> ⊢ ∑ i ∈ range (n + 1), hub (f i) ≤ hub (∑ i ∈ range (n + 1), f i)
    simp only [sum_range_succ]; grw [ih]
    --> ⊢ hub (∑ i ∈ range n, f i) + hub (f n) ≤ hub (∑ i ∈ range n, f i + f n)
    have := sum_nonneg (s:=range n) fun i _ => h i
    --> this : 0 ≤ ∑ i ∈ range n, f i
    have := h n
    --> this : 0 ≤ f n
    simp only [hub,min_def]; /-> ⊢ (if ∑ i ∈ range n, f i ≤ 1 then ∑ i ∈ range n, f i else 1) * ∑ i ∈ range n, f i - (if ∑ i ∈ range n, f i ≤ 1 then ∑ i ∈ range n, f i else 1) ^ 2 / 2 + ((if f n ≤ 1 then f n else 1) * f n - (if f n ≤ 1 then f n else 1) ^ 2 / 2) ≤ (if ∑ i ∈ range n, f i + f n ≤ 1 then ∑ i ∈ range n, f i + f n else 1) * (∑ i ∈ range n, f i + f n) - (if ∑ i ∈ range n, f i + f n ≤ 1 then ∑ i ∈ range n, f i + f n else 1) ^ 2 / 2 -/ split_ifs <;> nlinarith
lemma ee1 (p : Pos) (T : ∀ i<36,ty i<8) {n} (x : Cf n) {k} (hk : k<39) :
    ∑ i,∑ A∈range 36,(if k<29 then ph (ty A) k ‖x i-Rn A‖ else hub (ph (ty A) k ‖x i-Rn A‖))≤∑ i,∑ j∈Iio i,exp (-ka k*‖x i-x j‖^2)+(ss k/2+n*(if k<29 then 0.5 else 0)) := by
  obtain ⟨a,_,g⟩ := p k hk
  --> a : 0 < ka k;  left✝ : 0 < kc k;  g : ∀ t < 8, ∀ j < 2, 0 < sg t k j
  have g A (h : A∈range 36) j (l : j∈range 2) := g _ (T A (mem_range.1 h)) j (mem_range.1 l)
  --> g : ∀ A ∈ range 36, ∀ j ∈ range 2, 0 < sg (ty A) k j
  have N : 0<nu (ka k) := by unfold nu; /-> ⊢ 0 < √(π / (2 * ka k + 2 * ka k)) ^ 3 -/ positivity
  let P i := ∑ A∈range 36,ph (ty A) k ‖x i-Rn A‖
  let f i := if k<29 then 1 else min (P i) 1
  have f1 i : 0≤ f i ∧ f i≤1 := by
    have : 0≤P i := sum_nonneg fun _ _ => ph_p ..
    dsimp only [f]; /-> ⊢ (0 ≤ if k < 29 then 1 else min (P i) 1) ∧ (if k < 29 then 1 else min (P i) 1) ≤ 1 -/ split_ifs <;> simp [this]
  let s z := ∑ A∈range 36,∑ j∈range 2,|sq0 (ty A) k j| *ga (sg (ty A) k j) (Rn A) z
  have S {b} (h : 0<b) Q : HI (fun z => ga b Q z*s z) (∑ A∈range 36,∑ j∈range 2,|sq0 (ty A) k j| *ov b (sg (ty A) k j) (‖Q-Rn A‖^2)) := by
    simp only [s,mul_sum]
    --> ⊢ HI (fun z => ∑ x ∈ range 36, ∑ i ∈ range 2, ga b Q z * (|sq0 (ty x) k i| * ga (sg (ty x) k i) (Rn x) z)) …
    exact .sum _ fun A hA => .sum _ fun j hj => ((ga_ov (add_pos h (g A hA j hj)) _ _).mul _).cg (fun _ => by ring) rfl
  have h1 : HI (fun z => s z*s z) (nu (ka k)*ss k) := by
    refine (HI.sum _ fun A hA => .sum _ fun j hj => (S (g A hA j hj) (Rn A)).mul |sq0 (ty A) k j|).cg (fun z => ?_) ?_
    --> z : Space
    --> ⊢ s z * s z = ∑ i ∈ range 36, ∑ i_1 ∈ range 2, |sq0 (ty i) k i_1| * (ga (sg (ty i) k i_1) (Rn i) z * s z)
    · simp only [← mul_assoc,← sum_mul]; /-> ⊢ s z * s z = (∑ i ∈ range 36, ∑ i_1 ∈ range 2, |sq0 (ty i) k i_1| * ga (sg (ty i) k i_1) (Rn i) z) * s z -/ rfl
    --> ⊢ nu (ka k) * ss k = ∑ i ∈ range 36, ∑ i_1 ∈ range 2, |sq0 (ty i) k i_1| * ∑ A ∈ range 36, ∑ j ∈ range 2, |sq0 (ty A) k j| * ov (sg (ty i) k i_1) (sg (ty A) k j) (‖Rn i - Rn A‖ ^ 2)
    · rw [ss,mul_div_cancel₀ _ N.ne']; /-> ⊢ ∑ i ∈ range 36, ∑ a ∈ range 2, ∑ j ∈ range 36, ∑ b ∈ range 2, |sq0 (ty i) k a| * |sq0 (ty j) k b| * ov (sg (ty i) k a) (sg (ty j) k b) (nd i j) = … -/ simp only [mul_sum,mul_assoc,nd_eq]
  have h2 i : HI (fun z => ga (2*ka k) (x i) z*s z) (nu (ka k)*P i) := (S (by positivity) _).cg (fun _ => rfl) (by
    --> i : Fin n
    --> ⊢ nu (ka k) * P i = ∑ A ∈ range 36, ∑ j ∈ range 2, |sq0 (ty A) k j| * ov (2 * ka k) (sg (ty A) k j) (‖x i - Rn A‖ ^ 2)
    simp only [P,ph,mul_sum]; refine sum_congr rfl fun _ _ => sum_congr rfl fun _ _ => ?_
    --> x✝² : x✝³ ∈ range 36;  x✝ : x✝¹ ∈ range 2
    --> ⊢ nu (ka k) * (amp (ty x✝³) k x✝¹ * rexp (-(2 * ka k * sg (ty x✝³) k x✝¹ / (2 * ka k + sg (ty x✝³) k x✝¹)) * ‖x i - Rn x✝³‖ ^ 2)) = |sq0 (ty x✝³) k x✝¹| * ov (2 * ka k) (sg (ty x✝³) k x✝¹) (‖x i - Rn x✝³‖ ^ 2)
    rw [amp,← mul_assoc,mul_div_cancel₀ _ N.ne',ov]; /-> ⊢ |sq0 (ty x✝³) k x✝¹| * √(π / (2 * ka k + sg (ty x✝³) k x✝¹)) ^ 3 * … = |sq0 (ty x✝³) k x✝¹| * (√(π / (2 * ka k + sg (ty x✝³) k x✝¹)) ^ 3 * rexp (-(2 * ka k * sg (ty x✝³) k x✝¹ / (2 * ka k + sg (ty x✝³) k x✝¹)) * ‖x i - Rn x✝³‖ ^ 2)) -/ ring)
  have h3 i j : HI (fun z => (f i*ga (2*ka k) (x i) z)*(f j*ga (2*ka k) (x j) z)) (nu (ka k)*(f i*f j*exp (-ka k*‖x i-x j‖^2))) :=
    ((ga_ov (a:=2*ka k) (b:=2*ka k) (by positivity) (x i) (x j)).mul (f i*f j)).cg (fun _ => by ring) (by rw [ov,show 2*ka k*(2*ka k)/(2*ka k+2*ka k)=ka k by field_simp; ring,nu]; /-> i j : Fin n  ⊢ √(π / (2 * ka k + 2 * ka k)) ^ 3 * (f i * f j * rexp (-ka k * ‖x i - x j‖ ^ 2)) = f i * f j * (√(π / (2 * ka k + 2 * ka k)) ^ 3 * rexp (-ka k * ‖x i - x j‖ ^ 2)) -/ ring)
  have H := ((h1.sub ((HI.sum univ fun i _ => (h2 i).mul (f i)).mul 2)).add (.sum univ fun i _ => .sum univ fun j _ => h3 i j)).pos fun z => by
    --> z : Space
    --> ⊢ 0 ≤ s z * s z - 2 * ∑ i, f i * (ga (2 * ka k) (x i) z * s z) + ∑ i, ∑ i_1, f i * ga (2 * ka k) (x i) z * (f i_1 * ga (2 * ka k) (x i_1) z)
    rw [← sum_mul_sum]; simp only [← mul_assoc,← sum_mul]; /-> ⊢ 0 ≤ s z * s z - (2 * ∑ i, f i * ga (2 * ka k) (x i) z) * s z + (∑ i, f i * ga (2 * ka k) (x i) z) * ∑ i, f i * ga (2 * ka k) (x i) z -/ linarith [sq_nonneg (s z-∑ i,f i*ga (2*ka k) (x i) z)]
  --> H : 0 ≤ nu (ka k) * ss k - 2 * ∑ i, f i * (nu (ka k) * P i) + ∑ i, ∑ i_1, nu (ka k) * (f i * f i_1 * rexp (-ka k * ‖x i - x i_1‖ ^ 2))
  simp only [mul_left_comm _ (nu (ka k)),← mul_sum] at H
  --> H : 0 ≤ nu (ka k) * ss k - nu (ka k) * (2 * ∑ i, f i * P i) + nu (ka k) * ∑ i, ∑ i_1, f i * f i_1 * rexp (-ka k * ‖x i - x i_1‖ ^ 2)
  rw [← mul_sub,← mul_add,mul_nonneg_iff_of_pos_left N,pairs _ fun i j => by rw [norm_sub_rev,mul_comm (f i)]] at H
  --> H : 0 ≤ ss k - 2 * ∑ i, f i * P i + (2 * ∑ i, ∑ j < i, f i * f j * rexp (-ka k * ‖x i - x j‖ ^ 2) + ∑ i, f i * f i * rexp (-ka k * ‖x i - x i‖ ^ 2))
  simp only [sub_self,norm_zero,zero_pow two_ne_zero,mul_zero,exp_zero,mul_one] at H
  --> H : 0 ≤ ss k - 2 * ∑ i, f i * P i + (… + ∑ x, f x * f x)
  have b : ∑ i,∑ j∈Iio i,f i*f j*exp (-ka k*‖x i-x j‖^2)≤∑ i,∑ j∈Iio i,exp (-ka k*‖x i-x j‖^2) := sum_le_sum fun i _ => sum_le_sum fun j _ => mul_le_of_le_one_left (exp_pos _).le (mul_le_one₀ (f1 i).2 (f1 j).1 (f1 j).2)
  refine (sum_le_sum (g:=fun i => f i*P i-f i*f i/2+(if k<29 then 0.5 else 0)) fun i _ => ?_).trans ?_
  --> i : Fin n;  x✝ : i ∈ univ
  --> ⊢ (∑ A ∈ range 36, …) ≤ f i * P i - f i * f i / 2 + if k < 29 then 0.5 else 0
  · dsimp only [f]; split_ifs
    --> h✝ : k < 29  ⊢ ∑ x_1 ∈ range 36, ph (ty x_1) k ‖x i - Rn x_1‖ ≤ 1 * P i - 1 * 1 / 2 + 0.5
    · change P i≤_; /-> ⊢ P i ≤ 1 * P i - 1 * 1 / 2 + 0.5 -/ linarith
    --> h✝ : ¬k < 29
    --> ⊢ ∑ x_1 ∈ range 36, hub (ph (ty x_1) k ‖x i - Rn x_1‖) ≤ min (P i) 1 * P i - min (P i) 1 * min (P i) 1 / 2 + 0
    · exact (hub_s _ (fun _ => ph_p ..) _).trans (by simp [hub,P,sq])
  --> ⊢ ∑ i, (f i * P i - f i * f i / 2 + if k < 29 then 0.5 else 0) ≤ …
  simp only [sum_add_distrib,sum_sub_distrib,← sum_div,sum_const,card_univ,Fintype.card_fin,nsmul_eq_mul]; /-> ⊢ (∑ x, f x * P x - (∑ i, f i * f i) / 2 + ↑n * if k < 29 then 0.5 else 0) ≤ … -/ linarith
lemma ee2 (p : Pos) (T : ∀ i<36,ty i<8) (K : KerOk) (x : Cf 148) (h : ∀ i j,j≠i → x i≠x j) :
    ∑ i,∑ A∈range 36,scr (ty A) ‖x i-Rn A‖≤∑ i,∑ j∈Iio i,1/‖x i-x j‖+ec := by
  have a := sum_le_sum (s:=range 39) fun k hk => mul_le_mul_of_nonneg_left (ee1 p T x (mem_range.1 hk)) (p k (mem_range.1 hk)).2.1.le
  --> a : (∑ i ∈ range 39, kc i * ∑ i_1, ∑ A ∈ range 36, if i < 29 then ph (ty A) i ‖x i_1 - Rn A‖ else hub (ph (ty A) i ‖x i_1 - Rn A‖)) ≤ ∑ i ∈ range 39, kc i * (∑ i_1, ∑ j < i_1, rexp (-ka i * ‖x i_1 - x j‖ ^ 2) + (ss i / 2 + ↑148 * if i < 29 then 0.5 else 0))
  have b := sum_le_sum (s:=univ) fun i _ => sum_le_sum (s:=Iio i) fun j hj => ker_le p K (norm_sub_pos_iff.2 (h i j (mem_Iio.1 hj).ne))
  --> b : ∑ i, ∑ i_1 < i, ker ‖x i - x i_1‖ ≤ ∑ i, ∑ i_1 < i, (1 / ‖x i - x i_1‖ + 1e-6)
  have c : ∑ i : Fin 148,∑ j∈Iio i,(0.000001:ℝ)≤0.011 := by
    have := pairs (n:=148) (fun _ _ => 0.000001) fun _ _ => rfl
    --> this : ∑ i, ∑ j, 1e-6 = 2 * ∑ i, ∑ j < i, 1e-6 + ∑ i, 1e-6
    simp only [Fin.sum_const,nsmul_eq_mul] at this; push_cast at this; /-> this : 148 * (148 * 1e-6) = 2 * ∑ i, ∑ j < i, 1e-6 + 148 * 1e-6 -/ linarith
  simp only [ec,scr,ker,mul_add,sum_add_distrib,mul_sum,Fin.sum_const,nsmul_eq_mul,Nat.cast_ofNat] at a b ⊢
  --> a : (∑ x_1 ∈ range 39, ∑ x_2, ∑ i ∈ range 36, kc x_1 * if x_1 < 29 then ph (ty i) x_1 ‖x x_2 - Rn i‖ else hub (ph (ty i) x_1 ‖x x_2 - Rn i‖)) ≤ ∑ x_1 ∈ range 39, ∑ x_2, ∑ i < x_2, kc x_1 * rexp (-ka x_1 * ‖x x_2 - x i‖ ^ 2) + (∑ x ∈ range 39, kc x * (ss x / 2) + ∑ x ∈ range 39, kc x * (148 * if x < 29 then 0.5 else 0))
  --> b : ∑ i, ∑ i_1 < i, ∑ k ∈ range 39, kc k * rexp (-ka k * ‖x i - x i_1‖ ^ 2) ≤ ∑ x_1, ∑ x_2 < x_1, 1 / ‖x x_1 - x x_2‖ + ∑ x, ∑ x < x, 1e-6
  --> ⊢ (∑ x_1, ∑ x_2 ∈ range 36, ∑ k ∈ range 39, kc k * if k < 29 then ph (ty x_2) k ‖x x_1 - Rn x_2‖ else hub (ph (ty x_2) k ‖x x_1 - Rn x_2‖)) + ∑ i ∈ range 36, 148 * |dl (ty i)| ≤ ∑ i, ∑ j < i, 1 / ‖x i - x j‖ + (∑ x ∈ range 39, kc x * (ss x / 2) + ∑ x ∈ range 39, kc x * (148 * if x < 29 then 0.5 else 0) + 11e-3 + ∑ i ∈ range 36, 148 * |dl (ty i)|)
  simp only [sum_comm (s:=range 39)] at a
  --> a : (∑ x_1, ∑ y ∈ range 36, ∑ x_2 ∈ range 39, kc x_2 * if x_2 < 29 then ph (ty y) x_2 ‖x x_1 - Rn y‖ else hub (ph (ty y) x_2 ‖x x_1 - Rn y‖)) ≤ ∑ x_1, ∑ y < x_1, ∑ x_2 ∈ range 39, kc x_2 * rexp (-ka x_2 * ‖x x_1 - x y‖ ^ 2) + …
  linarith
def gi {n} (ψ : Cf n → ℝ) (i : Fin n) (x : Cf n) := ∑ k,fderiv ℝ ψ x (Pi.single i (ek k))^2
lemma gi_i {n} {ψ : Cf n → ℝ} (h : ContDiff ℝ 1 ψ) (s : HasCompactSupport ψ) (i) {f : Cf n → ℝ} (c : Continuous f) : Integrable fun x => f x*gi ψ i x := by
  have := h.continuous_fderiv (by simp)
  --> this : Continuous (fderiv ℝ ψ)
  exact Continuous.integrable_of_hasCompactSupport (by unfold gi; fun_prop) ((s.fderiv ℝ).mono fun x a b => a (by simp [gi,b]))
lemma atomN {n u t} (o : Ok t) (P : Space) {ψ : Cf (n+2) → ℝ} (h : ContDiff ℝ 1 ψ) (s : HasCompactSupport ψ) (N : ∫ x,ψ x^2=1) (A : Pauli u ψ) :
    ∃ E,HI (fun x => ∑ i,(th t ‖x i-P‖*gi ψ i x/2+(scr t ‖x i-P‖-nz t/‖x i-P‖)*ψ x^2)) E ∧ -2*(cost t 0+3*cost t 1)≤E := by
  have c := h.continuous
  --> c : Continuous ψ
  have s2 : HasCompactSupport fun x => ψ x^2 := s.mono fun x a b => a (by simp [b])
  let F i (x : Cf (n+2)) := th t ‖x i-P‖*gi ψ i x/2+(scr t ‖x i-P‖-nz t/‖x i-P‖)*ψ x^2
  have I i : Integrable (F i) := by
    refine ((gi_i h s i (by fun_prop)).div_const 2).add ?_
    --> ⊢ Integrable (fun x => (scr t ‖x i - P‖ - ↑(nz t) / ‖x i - P‖) * ψ x ^ 2) volume
    have : Integrable fun x : Cf (n+2) => scr t ‖x i-P‖*ψ x^2 := Continuous.integrable_of_hasCompactSupport (by fun_prop) s2.mul_left
    exact (this.sub (((cs_int (by fun_prop) s2 i).1 P).const_mul (nz t))).congr (.of_forall fun x => by dsimp; /-> x : Cf (n + 2)  ⊢ scr t ‖x i - P‖ * ψ x ^ 2 - ↑(nz t) * (ψ x ^ 2 / ‖x i - P‖) = … -/ ring)
  let f a k y := orb t a k (y-P)
  have Q a k := pauli2 (f:=f a k) (c.memLp_of_hasCompactSupport s) ((orb_n t a k).1.comp_measurePreserving (measurePreserving_sub_right volume P)) N A
  --> Q : ∀ (a : Fin 4) (k : ℕ), (∀ (i : Fin (n + 1 + 1)), Integrable (occ ψ (f a k) i) volume) ∧ ∑ i, ∫ (x : Cf (n + 1 + 1)), occ ψ (f a k) i x ≤ 2 * ∫ (y : Space), f a k y ^ 2
  have K i : 0≤(∫ x,F i x)+∑ a,∑ k∈range 3,∫ x,occ ψ (f a k) i x := by
    refine slice i ((HI.of (I i)).add (.sum _ fun a _ => .sum _ fun k _ => .of ((Q a k).1 i))) fun x J => ?_
    --> x : Fin (n + 1 + 1) → Space
    --> J : Integrable (fun y => F i (Function.update x i y) + ∑ i_1, ∑ i_2 ∈ range 3, occ ψ (f i_1 i_2) i (Function.update x i y)) volume
    --> ⊢ 0 ≤ ∫ (y : Space), F i (Function.update x i y) + ∑ i_1, ∑ i_2 ∈ range 3, occ ψ (f i_1 i_2) i (Function.update x i y)
    let w y := ψ (Function.update x i (y+P))
    have wc : ContDiff ℝ 1 w := h.comp ((contDiff_update 1 x i).comp (by fun_prop))
    have ws : HasCompactSupport w := (s.comp_isClosedEmbedding (isClosedEmbedding_update x i)).comp_homeomorph (Homeomorph.addRight P)
    have L : MemLp w 2 := wc.continuous.memLp_of_hasCompactSupport ws
    have g y : gr w y=gi ψ i (Function.update x i (y+P)) := by
      have U := (hasFDerivAt_comp_add_right P).2 (hasFDerivAt_update (𝕜:=ℝ) x (i:=i) (y+P))
      --> U : HasFDerivAt (fun x_1 => Function.update x i (x_1 + P)) (ContinuousLinearMap.pi (Pi.single i (ContinuousLinearMap.id ℝ Space))) y
      have : HasFDerivAt w _ y := (h.differentiable (by simp) _).hasFDerivAt.comp y U
      --> this : HasFDerivAt w (fderiv ℝ ψ (Function.update x i (y + P)) ∘SL ContinuousLinearMap.pi (Pi.single i (ContinuousLinearMap.id ℝ Space))) y
      unfold gr gi; rw [this.fderiv]; refine sum_congr rfl fun k _ => ?_
      --> k : Fin 3;  x✝ : k ∈ univ
      --> ⊢ (fderiv ℝ ψ (Function.update x i (y + P)) ∘SL ContinuousLinearMap.pi (Pi.single i (ContinuousLinearMap.id ℝ Space))) (ek k) ^ 2 = (fderiv ℝ ψ (Function.update x i (y + P))) (Pi.single i (ek k)) ^ 2
      simp only [ContinuousLinearMap.comp_apply]; congr 2; funext j
      --> j : Fin (n + 2)
      --> ⊢ (ContinuousLinearMap.pi (Pi.single i (ContinuousLinearMap.id ℝ Space))) (ek k) j = Pi.single i (ek k) j
      by_cases e : j=i
      --> e : j = i
      · subst e; simp
      --> e : ¬j = i
      · simp [e]
    have O a k : HI (fun y => occ ψ (f a k) i (Function.update x i (y+P))) ((∫ y,orb t a k y*w y)^2) := by
      refine ((HI.of (f:=fun y => orb t a k y*w y) ((orb_n t a k).1.integrable_mul L)).mul _).cg (fun y => ?_) (sq _)
      --> y : Space
      --> ⊢ occ ψ (f a k) i (Function.update x i (y + P)) = (∫ (y : Space), orb t a k y * w y) * (orb t a k y * w y)
      rw [occ,← integral_add_right_eq_self _ P,mul_comm]; /-> ⊢ (∫ (x_1 : Space), f a k (x_1 + P) * ψ (Function.update (Function.update x i (y + P)) i (x_1 + P)) ∂volume) * (f a k (Function.update x i (y + P) i) * ψ (Function.update x i (y + P))) = … -/ simp only [f,w,Function.update_self,Function.update_idem,add_sub_cancel_right]
    have := atom o wc L ((((HI.of J).mp (measurePreserving_add_right volume P)).sub (.sum univ fun a _ => .sum (range 3) fun k _ => O a k)).cg (fun y => by simp [F,g,w]) rfl)
    --> this : 0 ≤ (∫ (x_1 : Space), F i (Function.update x i x_1) + ∑ i_1, ∑ i_2 ∈ range 3, occ ψ (f i_1 i_2) i (Function.update x i x_1)) - ∑ i, ∑ i_1 ∈ range 3, (∫ (y : Space), orb t i i_1 y * w y) ^ 2 + ∑ a, ∑ k ∈ range 3, (∫ (x : Space), orb t a k x * w x) ^ 2
    simpa only [sub_add_cancel] using this
  refine ⟨_,.sum univ fun i _ => .of (I i),?_⟩
  --> ⊢ -2 * (cost t 0 + 3 * cost t 1) ≤ ∑ i, ∫ (x : Cf (n + 2)), th t ‖x i - P‖ * gi ψ i x / 2 + …
  have a := sum_nonneg (s:=univ) fun i _ => K i
  --> a : 0 ≤ ∑ i, ((∫ (x : Cf (n + 2)), F i x) + ∑ a, ∑ k ∈ range 3, ∫ (x : Cf (n + 2)), occ ψ (f a k) i x)
  rw [sum_add_distrib,sum_comm,sum_congr rfl fun _ _ => sum_comm (t:=range 3)] at a
  --> a : 0 ≤ (∑ x, ∫ (x_1 : Cf (n + 2)), F x x_1) + ∑ x, ∑ y ∈ range 3, ∑ x_1, ∫ (x_2 : Cf (n + 2)), occ ψ (f x y) x_1 x_2
  have b a : ∑ k∈range 3,∑ i,∫ x,occ ψ (f a k) i x≤2*cost t (la a) := by
    rw [cost,mul_sum]; refine sum_le_sum fun k _ => (Q a k).2.trans ?_
    --> k : ℕ;  x✝ : k ∈ range 3
    --> ⊢ 2 * ∫ (y : Space), f a k y ^ 2 ≤ 2 * ∑ i ∈ range 60000, gg t (la a) k i ^ 2 * (1 / rg i - 1 / rg (i + 1))
    rw [← (orb_n t a k).2,← integral_sub_right_eq_self (fun y => orb t a k y^2) P]
  have b := sum_le_sum (s:=univ) fun a _ => b a
  --> b : ∑ i, ∑ k ∈ range 3, ∑ i_1, ∫ (x : Cf (n + 2)), occ ψ (f i k) i_1 x ≤ ∑ i, 2 * cost t (la i)
  have : ∑ a,2*cost t (la a)=2*(cost t 0+3*cost t 1) := by rw [Fin.sum_univ_four]; simp [la]; /-> ⊢ 2 * cost t 0 + 2 * cost t 1 + 2 * cost t 1 + 2 * cost t 1 = 2 * (cost t 0 + 3 * cost t 1) -/ ring
  linarith
lemma lower (o : ∀ t<8,Ok t) (T : ∀ i<36,ty i<8) (K : KerOk) (B : ∀ p,∑ A∈range 36,th (ty A) ‖p-Rn A‖≤1) {ψ} (S : Mol.IsState ψ) : en-ec-2*ct≤Mol.energy ψ := by
  obtain ⟨h,s,A,N⟩ := S
  --> h : ContDiff ℝ (↑⊤) ψ;  s : HasCompactSupport ψ;  A : Mol.Allowed ψ
  --> N : ∫ (x : Fin 148 → Space), ψ x ^ 2 = 1
  have h : ContDiff ℝ 1 ψ := h.of_le (by simp)
  have s2 : HasCompactSupport fun x => ψ x^2 := s.mono fun x a b => a (by simp [b])
  have c : Continuous fun x => ψ x^2 := h.continuous.pow 2
  have n : HI _ _ := ⟨c.integrable_of_hasCompactSupport s2,N⟩
  --> n : HI (fun x => ψ x ^ 2) 1
  have ke x : kinetic Mol.mass ψ x=∑ i,1*gi ψ i x/2 := by simp [kinetic,Mol,gi,sum_div]
  have I : HI (fun x => kinetic Mol.mass ψ x+Vt x*ψ x^2) (Mol.energy ψ) := by
    refine .of ?_
    --> ⊢ Integrable (fun x => kinetic Mol.mass ψ x + Vt x * ψ x ^ 2) volume
    simp only [ke,Vt,add_mul,sum_mul,sub_mul]
    --> ⊢ Integrable (fun x => ∑ i, 1 * gi ψ i x / 2 + (∑ x_1, (∑ i < x_1, 1 / ‖x x_1 - x i‖ * ψ x ^ 2 - ∑ i ∈ range 36, Zn i / ‖x x_1 - Rn i‖ * ψ x ^ 2) + en * ψ x ^ 2)) volume
    refine (integrable_finset_sum _ fun i _ => (gi_i h s i continuous_const).div_const 2).add (.add (integrable_finset_sum _ fun i _ => .sub (integrable_finset_sum _ fun j hj => ?_) (integrable_finset_sum _ fun j _ => ?_)) (n.mul _).1)
    --> i : Fin 148;  x✝ : i ∈ univ;  j : Fin 148;  hj : j ∈ Iio i
    --> ⊢ Integrable (fun x => 1 / ‖x i - x j‖ * ψ x ^ 2) volume
    · exact ((cs_int c s2 i).2 j (mem_Iio.1 hj).ne).congr (.of_forall fun _ => by ring)
    --> i : Fin 148;  x✝¹ : i ∈ univ;  j : ℕ;  x✝ : j ∈ range 36
    --> ⊢ Integrable (fun x => Zn j / ‖x i - Rn j‖ * ψ x ^ 2) volume
    · exact (((cs_int c s2 i).1 (Rn j)).const_mul (Zn j)).congr (.of_forall fun _ => by ring)
  choose! E H L using fun i (hi : i∈range 36) => atomN (o _ (T i (mem_range.1 hi))) (Rn i) h s N A
  --> E : ℕ → ℝ
  --> H : ∀ i ∈ range 36, HI (fun x => ∑ i_1, (th (ty i) ‖x i_1 - Rn i‖ * gi ψ i_1 x / 2 + (scr (ty i) ‖x i_1 - Rn i‖ - ↑(nz (ty i)) / ‖x i_1 - Rn i‖) * ψ x ^ 2)) (E i)
  --> L : ∀ i ∈ range 36, -2 * (cost (ty i) 0 + 3 * cost (ty i) 1) ≤ E i
  have J := (HI.sum _ H).add (n.mul (en-ec))
  --> J : HI (fun x => ∑ i ∈ range 36, ∑ i_1, (th (ty i) ‖x i_1 - Rn i‖ * gi ψ i_1 x / 2 + (scr (ty i) ‖x i_1 - Rn i‖ - ↑(nz (ty i)) / ‖x i_1 - Rn i‖) * ψ x ^ 2) + (en - ec) * ψ x ^ 2) (∑ i ∈ range 36, E i + (en - ec) * 1)
  have := integral_mono_ae J.1 I.1 (by
    --> ⊢ (fun x => ∑ i ∈ range 36, ∑ i_1, (th (ty i) ‖x i_1 - Rn i‖ * gi ψ i_1 x / 2 + (scr (ty i) ‖x i_1 - Rn i‖ - ↑(nz (ty i)) / ‖x i_1 - Rn i‖) * ψ x ^ 2) + (en - ec) * ψ x ^ 2) ≤ᵐ[volume] fun x => kinetic Mol.mass ψ x + Vt x * ψ x ^ 2
    have : ∀ᵐ x : Cf 148,∀ i j,j≠i → x i≠x j := by simp only [ae_all_iff]; /-> ⊢ ∀ (i i_1 : Fin 148), i_1 ≠ i → ∀ᵐ (a : Cf 148), a i ≠ a i_1 -/ exact ae_ne'
    filter_upwards [this] with x hx
    --> x : Cf (146 + 2);  hx : ∀ (i j : Fin 148), j ≠ i → x i ≠ x j
    --> ⊢ ∑ i ∈ range 36, ∑ i_1, (th (ty i) ‖x i_1 - Rn i‖ * gi ψ i_1 x / 2 + (scr (ty i) ‖x i_1 - Rn i‖ - ↑(nz (ty i)) / ‖x i_1 - Rn i‖) * ψ x ^ 2) + (en - ec) * ψ x ^ 2 ≤ kinetic Mol.mass ψ x + Vt x * ψ x ^ 2
    have a := mul_le_mul_of_nonneg_right (ee2 (o 0 (by omega)).p T K x hx) (sq_nonneg (ψ x))
    --> a : (∑ i, ∑ A ∈ range 36, scr (ty A) ‖x i - Rn A‖) * ψ x ^ 2 ≤ (∑ i, ∑ j < i, 1 / ‖x i - x j‖ + ec) * ψ x ^ 2
    have b := sum_le_sum (s:=univ) fun i _ => mul_le_mul_of_nonneg_right (B (x i)) (show 0≤ gi ψ i x by unfold gi; /-> ⊢ 0 ≤ ∑ k, (fderiv ℝ ψ x) (Pi.single i (ek k)) ^ 2 -/ positivity)
    --> b : ∑ i, (∑ A ∈ range 36, th (ty A) ‖x i - Rn A‖) * gi ψ i x ≤ ∑ i, 1 * gi ψ i x
    rw [sum_comm (s:=range 36)]; simp only [ke,Vt,Zn,sum_add_distrib,← sum_div,← sum_mul,sum_sub_distrib]
    --> ⊢ (∑ i, (∑ i_1 ∈ range 36, th (ty i_1) ‖x i - Rn i_1‖) * gi ψ i x) / 2 + (∑ x_1, ∑ x_2 ∈ range 36, scr (ty x_2) ‖x x_1 - Rn x_2‖ - ∑ x_1, ∑ x_2 ∈ range 36, ↑(nz (ty x_2)) / ‖x x_1 - Rn x_2‖) * ψ x ^ 2 + (en - ec) * ψ x ^ 2 ≤ (∑ i, 1 * gi ψ i x) / 2 + (∑ x_1, ∑ j < x_1, 1 / ‖x x_1 - x j‖ - ∑ x_1, ∑ A ∈ range 36, ↑(nz (ty A)) / ‖x x_1 - Rn A‖ + en) * ψ x ^ 2
    linarith)
  --> this : ∫ (x : Cf (146 + 2)), ∑ i ∈ range 36, ∑ i_1, (th (ty i) ‖x i_1 - Rn i‖ * gi ψ i_1 x / 2 + (scr (ty i) ‖x i_1 - Rn i‖ - ↑(nz (ty i)) / ‖x i_1 - Rn i‖) * ψ x ^ 2) + (en - ec) * ψ x ^ 2 ≤ ∫ (x : Cf (146 + 2)), kinetic Mol.mass ψ x + Vt x * ψ x ^ 2
  rw [J.2,I.2] at this
  --> this : ∑ i ∈ range 36, E i + (en - ec) * 1 ≤ Mol.energy ψ
  have l := sum_le_sum L
  --> l : ∑ i ∈ range 36, -2 * (cost (ty i) 0 + 3 * cost (ty i) 1) ≤ ∑ i ∈ range 36, E i
  rw [← mul_sum,← ct] at l; /-> l : -2 * ct ≤ ∑ i ∈ range 36, E i -/ linarith
end
noncomputable section
open MeasureTheory Numerics Finset Real
def gk (w d t : ℝ) := (√(1+w*t^2))⁻¹^3*exp (-(t^2/(1+w*t^2))*d)
lemma gk_int {w} (h : 0<w) (d) : IntegrableOn (gk w d) (Set.Ioi 0) ∧ 2/√π*∫ t in Set.Ioi 0,gk w d t=cou w d := by
  have e : boys 0 (d/w)=√w*∫ t in Set.Ioi 0,gk w d t := by
    obtain ⟨s,hs,rfl⟩ : ∃ s,0<s ∧ w=s^2 := ⟨√w,by positivity,(sq_sqrt h.le).symm⟩
    --> ⊢ boys 0 (d / s ^ 2) = √(s ^ 2) * ∫ (t : ℝ) in Set.Ioi 0, gk (s ^ 2) d t
    have im : (fun t => sin (arctan (s*t))) '' Set.Ioi 0=Set.Ioo 0 1 := by
      ext u; constructor
      --> u : ℝ  ⊢ u ∈ (fun t => sin (arctan (s * t))) '' Set.Ioi 0 → u ∈ Set.Ioo 0 1
      · rintro ⟨t,(ht : 0<t),rfl⟩; simp only [sin_arctan]
        --> t : ℝ;  ht : 0 < t  ⊢ s * t / √(1 + (s * t) ^ 2) ∈ Set.Ioo 0 1
        exact ⟨by positivity,(div_lt_one (by positivity)).2 (lt_sqrt_of_sq_lt (by linarith))⟩
      --> u : ℝ  ⊢ u ∈ Set.Ioo 0 1 → u ∈ (fun t => sin (arctan (s * t))) '' Set.Ioi 0
      · rintro ⟨a,b⟩
        --> a : 0 < u;  b : u < 1
        have p := arcsin_pos.2 a; have q := arcsin_lt_pi_div_two.2 b
        --> p : 0 < arcsin u;  q : arcsin u < π / 2
        refine ⟨tan (arcsin u)/s,div_pos (tan_pos_of_pos_of_lt_pi_div_two p q) hs,?_⟩
        --> ⊢ (fun t => sin (arctan (s * t))) (tan (arcsin u) / s) = u
        beta_reduce; /-> ⊢ sin (arctan (s * (tan (arcsin u) / s))) = u -/ rw [mul_div_cancel₀ _ hs.ne',arctan_tan (by linarith) q,sin_arcsin (by linarith) b.le]
    rw [boys,intervalIntegral.integral_of_le zero_le_one,integral_Ioc_eq_integral_Ioo,← im,integral_image_eq_integral_abs_deriv_smul measurableSet_Ioi (fun t _ => ((hasDerivAt_id' t).const_mul s).arctan.sin.hasDerivWithinAt) (fun a _ b _ e => mul_left_cancel₀ hs.ne' (sin_arctan_strictMono.injective e)),← integral_const_mul]
    --> ⊢ ∫ (x : ℝ) in Set.Ioi 0, |cos (arctan (s * x)) * (1 / (1 + (s * x) ^ 2) * (s * 1))| • (sin (arctan (s * x)) ^ (2 * 0) * rexp (-(d / s ^ 2) * sin (arctan (s * x)) ^ 2)) = ∫ (a : ℝ) in Set.Ioi 0, √(s ^ 2) * gk (s ^ 2) d a
    congr 1; funext t
    --> t : ℝ
    --> ⊢ |cos (arctan (s * t)) * (1 / (1 + (s * t) ^ 2) * (s * 1))| • (sin (arctan (s * t)) ^ (2 * 0) * rexp (-(d / s ^ 2) * sin (arctan (s * t)) ^ 2)) = √(s ^ 2) * gk (s ^ 2) d t
    have p : 0<1+s^2*t^2 := by positivity
    simp only [sin_arctan,cos_arctan,gk,sqrt_sq hs.le,mul_pow,div_pow,sq_sqrt p.le,smul_eq_mul]
    --> ⊢ |1 / √(1 + s ^ 2 * t ^ 2) * (1 / (1 + s ^ 2 * t ^ 2) * (s * 1))| * (s ^ (2 * 0) * t ^ (2 * 0) / √(1 + s ^ 2 * t ^ 2) ^ (2 * 0) * rexp (-(d / s ^ 2) * (s ^ 2 * t ^ 2 / (1 + s ^ 2 * t ^ 2)))) = s * ((√(1 + s ^ 2 * t ^ 2))⁻¹ ^ 3 * rexp (-(t ^ 2 / (1 + s ^ 2 * t ^ 2)) * d))
    rw [abs_of_pos (by positivity),inv_pow,pow_succ _ 2,sq_sqrt p.le]; simp only [mul_zero,pow_zero]; /-> ⊢ … * (1 * 1 / 1 * …) = s * (((1 + s ^ 2 * t ^ 2) * √(1 + s ^ 2 * t ^ 2))⁻¹ * …) -/ field_simp
  have p : 0<boys 0 (d/w) := intervalIntegral.intervalIntegral_pos_of_pos (Continuous.intervalIntegrable (by fun_prop) _ _) (fun _ => by simp [exp_pos]) one_pos
  refine ⟨.of_integral_ne_zero fun z => by simp [e,z] at p,?_⟩
  --> ⊢ 2 / √π * ∫ (t : ℝ) in Set.Ioi 0, gk w d t = cou w d
  unfold cou; split_ifs with k
  --> k : 1e-8 < d  ⊢ 2 / √π * ∫ (t : ℝ) in Set.Ioi 0, gk w d t = erf √(d / w) / √d
  · have : 0<d := by linarith
    have := intervalIntegral.mul_integral_comp_mul_left (f:=fun t => exp (-t^2)) (a:=0) (b:=1) (c:=√(d/w))
    --> this : √(d / w) * ∫ (x : ℝ) in 0..1, rexp (-(√(d / w) * x) ^ 2) = ∫ (x : ℝ) in √(d / w) * 0..√(d / w) * 1, rexp (-x ^ 2)
    simp only [mul_zero,mul_one,mul_pow,sq_sqrt (show 0≤ d/w by positivity)] at this
    --> this : √(d / w) * ∫ (x : ℝ) in 0..1, rexp (-(d / w * x ^ 2)) = ∫ (x : ℝ) in 0..√(d / w), rexp (-x ^ 2)
    simp only [boys,mul_zero,pow_zero,one_mul,neg_mul] at e
    --> e : ∫ (t : ℝ) in 0..1, rexp (-(d / w * t ^ 2)) = √w * ∫ (t : ℝ) in Set.Ioi 0, gk w d t
    rw [erf,← this,e,sqrt_div' _ h.le]; /-> ⊢ 2 / √π * ∫ (t : ℝ) in Set.Ioi 0, gk w d t = 2 / √π * (√d / √w * (√w * ∫ (t : ℝ) in Set.Ioi 0, gk w d t)) / √d -/ field_simp
  --> k : ¬1e-8 < d  ⊢ 2 / √π * ∫ (t : ℝ) in Set.Ioi 0, gk w d t = 2 / √π * (boys 0 (d / w) / √w)
  · rw [e]; /-> ⊢ 2 / √π * ∫ (t : ℝ) in Set.Ioi 0, gk w d t = 2 / √π * ((√w * ∫ (t : ℝ) in Set.Ioi 0, gk w d t) / √w) -/ field_simp
lemma smear {a v} (h : 0<a) (hv : 0≤ v) (P Q : Space) : ∫ x,ga a P x*(2/√π*∫ t in Set.Ioi 0,gk v (‖x-Q‖^2) t)=√(π/a)^3*cou (1/a+v) (‖P-Q‖^2) := by
  have H t : HI (fun x => ga a P x*gk v (‖x-Q‖^2) t) (√(π/a)^3*gk (1/a+v) (‖P-Q‖^2) t) := by
    refine ((ga_ov (a:=a) (b:=t^2/(1+v*t^2)) (by positivity) P Q).mul ((√(1+v*t^2))⁻¹^3)).cg (fun x => by unfold gk ga; ring) ?_
    --> ⊢ √(π / a) ^ 3 * gk (1 / a + v) (‖P - Q‖ ^ 2) t = (√(1 + v * t ^ 2))⁻¹ ^ 3 * ov a (t ^ 2 / (1 + v * t ^ 2)) (‖P - Q‖ ^ 2)
    simp only [gk,ov,← mul_assoc,← mul_pow,← sqrt_inv]
    --> ⊢ (√(π / a) * √(1 + (1 / a + v) * t ^ 2)⁻¹) ^ 3 * rexp (-(t ^ 2 / (1 + (1 / a + v) * t ^ 2)) * ‖P - Q‖ ^ 2) = (√(1 + v * t ^ 2)⁻¹ * √(π / (a + t ^ 2 / (1 + v * t ^ 2)))) ^ 3 * rexp (-(a * (t ^ 2 / (1 + v * t ^ 2)) / (a + t ^ 2 / (1 + v * t ^ 2))) * ‖P - Q‖ ^ 2)
    rw [← sqrt_mul (by positivity),← sqrt_mul (by positivity)]
    --> ⊢ √(π / a * (1 + (1 / a + v) * t ^ 2)⁻¹) ^ 3 * … = √((1 + v * t ^ 2)⁻¹ * (π / (a + t ^ 2 / (1 + v * t ^ 2)))) ^ 3 * …
    congr 3 <;> field_simp <;> ring
  obtain ⟨I,e⟩ := gk_int (w:=1/a+v) (by positivity) (‖P-Q‖^2)
  --> I : IntegrableOn (gk (1 / a + v) (‖P - Q‖ ^ 2)) (Set.Ioi 0) volume
  --> e : 2 / √π * ∫ (t : ℝ) in Set.Ioi 0, gk (1 / a + v) (‖P - Q‖ ^ 2) t = cou (1 / a + v) (‖P - Q‖ ^ 2)
  simp only [← e,mul_left_comm _ (2/√π)]; rw [integral_const_mul]; congr 1
  --> ⊢ ∫ (a_1 : Space), ga a P a_1 * ∫ (t : ℝ) in Set.Ioi 0, gk v (‖a_1 - Q‖ ^ 2) t = √(π / a) ^ 3 * ∫ (t : ℝ) in Set.Ioi 0, gk (1 / a + v) (‖P - Q‖ ^ 2) t
  simp only [← integral_const_mul]
  --> ⊢ ∫ (a_1 : Space), ∫ (a_2 : ℝ) in Set.Ioi 0, ga a P a_1 * gk v (‖a_1 - Q‖ ^ 2) a_2 = ∫ (a_1 : ℝ) in Set.Ioi 0, √(π / a) ^ 3 * gk (1 / a + v) (‖P - Q‖ ^ 2) a_1
  rw [integral_integral_swap]; /-> ⊢ ∫ (y : ℝ) in Set.Ioi 0, ∫ (x : Space), ga a P x * gk v (‖x - Q‖ ^ 2) y = … -/ · simp only [(H _).2]
  --> ⊢ Integrable (Function.uncurry fun a_1 a_2 => …) (volume.prod (volume.restrict (Set.Ioi 0)))
  refine (integrable_prod_iff' (Measurable.aestronglyMeasurable (by unfold Function.uncurry ga gk; fun_prop))).2 ⟨.of_forall fun t => (H t).1,(I.const_mul (√(π/a)^3)).congr (.of_forall fun t => ?_)⟩
  --> t : ℝ
  --> ⊢ (fun x => √(π / a) ^ 3 * gk (1 / a + v) (‖P - Q‖ ^ 2) x) t = (fun y => ∫ (x : Space), ‖Function.uncurry (fun a_1 a_2 => …) (x, y)‖) t
  exact ((H t).cg (fun x => norm_of_nonneg (by unfold ga gk; positivity)) rfl).2.symm
lemma gk0 (x : Space) : 2/√π*∫ t in Set.Ioi 0,gk 0 (‖x‖^2) t=‖x‖⁻¹ := by
  have e t : gk 0 (‖x‖^2) t=exp (-‖x‖^2*t^2) := by simp [gk,mul_comm]
  simp only [e]; rw [integral_gaussian_Ioi,sqrt_div pi_pos.le,sqrt_sq (norm_nonneg _)]; /-> ⊢ 2 / √π * (√π / ‖x‖ / 2) = ‖x‖⁻¹ -/ field_simp
lemma ga_b {a} (h : 0<a) (P x) : |ga a P x|≤1 := by simp [ga]; /-> ⊢ 0 ≤ a * ‖x - P‖ ^ 2 -/ positivity
lemma ga_c1 {a} (h : 0<a) (P Q) : HI (fun x => ga a P x/‖x-Q‖) (√(π/a)^3*cou (1/a) (‖P-Q‖^2)) :=
  ⟨cint1 (ga_int h P).1 (ga_b h P) Q,by have := smear h le_rfl P Q; simp only [gk0,add_zero] at this; /-> this : ∫ (x : Space), ga a P x * ‖x - Q‖⁻¹ = √(π / a) ^ 3 * cou (1 / a) (‖P - Q‖ ^ 2)  ⊢ ∫ (x : Space), (fun x => ga a P x / ‖x - Q‖) x = √(π / a) ^ 3 * cou (1 / a) (‖P - Q‖ ^ 2) -/ exact this⟩
lemma ga_c2 {a b} (h : 0<a) (k : 0<b) (P Q) : HI (fun p : Space×Space => ga a P p.1*ga b Q p.2/‖p.1-p.2‖) (√(π/b)^3*(√(π/a)^3*cou (1/a+1/b) (‖P-Q‖^2))) := by
  have I := cint2 (ga_int h P).1 (ga_int k Q).1 (ga_b h P)
  --> I : Integrable (fun p => ga a P p.1 * ga b Q p.2 / ‖p.1 - p.2‖) volume
  refine ⟨I,(integral_prod _ I).trans ?_⟩
  --> ⊢ ∫ (x : Space) (y : Space), ga a P (x, y).1 * ga b Q (x, y).2 / ‖(x, y).1 - (x, y).2‖ = √(π / b) ^ 3 * …
  rw [← smear h (by positivity),← integral_const_mul]; congr 1; funext x
  --> x : Space
  --> ⊢ ∫ (y : Space), … = √(π / b) ^ 3 * (ga a P x * (2 / √π * ∫ (t : ℝ) in Set.Ioi 0, gk (1 / b) (‖x - Q‖ ^ 2) t))
  simp only [mul_div_assoc,integral_const_mul,norm_sub_rev x,(ga_c1 k Q x).2,(gk_int (one_div_pos.2 k) _).2]; /-> ⊢ ga a P x * (√(π / b) ^ 3 * cou (1 / b) (‖Q - x‖ ^ 2)) = √(π / b) ^ 3 * (ga a P x * cou (1 / b) (‖Q - x‖ ^ 2)) -/ ring
@[fun_prop] lemma ga_s (a P) : ContDiff ℝ (⊤:ℕ∞) (ga a P) := by unfold ga; simp only [nsq]; fun_prop
lemma ga_d (a P x k) : fderiv ℝ (ga a P) x (ek k)= -2*a*(x k-P k)*ga a P x := …  -- left out, as it's much like another proof
lemma mom1 {a : ℝ} (h : 0<a) (u v : ℝ) : HI (fun x : ℝ => (x+u)*(x+v)*exp (-a*x^2)) ((1/(2*a)+u*v)*√(π/a)) := …  -- left out, as it's proved elsewhere
lemma mom3 {a : ℝ} (h : 0<a) (M : Space) (k) (u v : ℝ) : HI (fun x : Space => (x k-u)*(x k-v)*ga a M x) ((1/(2*a)+(M k-u)*(M k-v))*√(π/a)^3) := …  -- left out, as it's proved elsewhere
def Bx (p : ℕ) : Space := !₂[bx p 0,bx p 1,bx p 2]
def bf (p : ℕ) := ga (ba p) (Bx p)
lemma bd_eq (p q) : ‖Bx p-Bx q‖^2=bd p q := by simp [nsq,Bx,bd,sum_range_succ]
def Bm (p q : ℕ) : Space := !₂[bm p q 0,bm p q 1,bm p q 2]
lemma bf_m {p q} (h : 0<ba p+ba q) (x) : bf p x*bf q x=exp (-(ba p*ba q/(ba p+ba q))*bd p q)*ga (ba p+ba q) (Bm p q) x := by
  rw [bf,bf,ga_mul h,bd_eq]; congr 2; ext k; /-> k : Fin 3  ⊢ (mid (ba p) (ba q) (Bx p) (Bx q)).ofLp k = (Bm p q).ofLp k -/ fin_cases k <;> simp [mid,Bm,bm,Bx] <;> ring
lemma bf_o {p q} (h : 0<ba p+ba q) : HI (fun x => bf p x*bf q x) (bs p q) := by rw [bs,← bd_eq]; /-> ⊢ HI (fun x => bf p x * bf q x) (ov (ba p) (ba q) (‖Bx p - Bx q‖ ^ 2)) -/ exact ga_ov h _ _
def h1f (f g : Space → ℝ) (x : Space) := (∑ k,fderiv ℝ f x (ek k)*fderiv ℝ g x (ek k))/2-(∑ A∈range 36,Zn A/‖x-Rn A‖)*(f x*g x)
lemma bf_1 {p q} (h : 0<ba p+ba q) : HI (h1f (bf p) (bf q)) (one p q) := by
  refine ((((HI.sum univ fun k _ => mom3 h (Bm p q) k (Bx p k) (Bx q k)).mul (2*ba p*ba q)).sub (.sum (range 36) fun A _ => (ga_c1 h (Bm p q) (Rn A)).mul (Zn A))).mul (exp (-(ba p*ba q/(ba p+ba q))*bd p q))).cg (fun x => ?_) ?_
  --> x : Space
  --> ⊢ h1f (bf p) (bf q) x = rexp (-(ba p * ba q / (ba p + ba q)) * bd p q) * (2 * ba p * ba q * ∑ i, (x.ofLp i - (Bx p).ofLp i) * (x.ofLp i - (Bx q).ofLp i) * ga (ba p + ba q) (Bm p q) x - ∑ i ∈ range 36, Zn i * (ga (ba p + ba q) (Bm p q) x / ‖x - Rn i‖))
  · have e (a b c : ℝ) : a*(b/c)=a/c*b := by ring
    have := bf_m h x
    --> this : bf p x * bf q x = rexp (-(ba p * ba q / (ba p + ba q)) * bd p q) * ga (ba p + ba q) (Bm p q) x
    simp only [h1f,bf,ga_d,e,← sum_mul,Fin.sum_univ_three] at this ⊢
    --> this : ga (ba p) (Bx p) x * ga (ba q) (Bx q) x = …  ⊢ (long)
    linear_combination (2*ba p*ba q*((x 0-Bx p 0)*(x 0-Bx q 0)+(x 1-Bx p 1)*(x 1-Bx q 1)+(x 2-Bx p 2)*(x 2-Bx q 2))-∑ A∈range 36,Zn A/‖x-Rn A‖)*this
  --> ⊢ one p q = rexp (-(ba p * ba q / (ba p + ba q)) * bd p q) * (2 * ba p * ba q * ∑ i, (1 / (2 * (ba p + ba q)) + ((Bm p q).ofLp i - (Bx p).ofLp i) * ((Bm p q).ofLp i - (Bx q).ofLp i)) * √(π / (ba p + ba q)) ^ 3 - ∑ i ∈ range 36, Zn i * (√(π / (ba p + ba q)) ^ 3 * cou (1 / (ba p + ba q)) (‖Bm p q - Rn i‖ ^ 2)))
  · have e A : ‖Bm p q-Rn A‖^2=∑ k∈range 3,(bm p q k-nuc A k)^2 := by simp [nsq,Bm,Rn,sum_range_succ]
    simp only [one,bs,ov,bw,e,mul_left_comm (Zn _),← mul_sum]; simp only [Zn]
    generalize Finset.sum (range 36) (M:=ℝ) _=S
    --> S : ℝ
    --> ⊢ √(π / (ba p + ba q)) ^ 3 * … * (ba p * ba q / (ba p + ba q) * (3 - 2 * (ba p * ba q / (ba p + ba q)) * bd p q) - S) = rexp (-(ba p * ba q / (ba p + ba q)) * bd p q) * (2 * ba p * ba q * ∑ x, (1 / (2 * (ba p + ba q)) + ((Bm p q).ofLp x - (Bx p).ofLp x) * ((Bm p q).ofLp x - (Bx q).ofLp x)) * √(π / (ba p + ba q)) ^ 3 - √(π / (ba p + ba q)) ^ 3 * S)
    generalize exp _=X; generalize √_=Y
    --> X Y : ℝ  ⊢ Y ^ 3 * X * … = X * (2 * ba p * ba q * ∑ x, … * Y ^ 3 - Y ^ 3 * S)
    simp [bd,sum_range_succ,Fin.sum_univ_three,Bm,bm,Bx]; field_simp; ring
lemma bf_2 {p q r s} (h : 0<ba p+ba q) (k : 0<ba r+ba s) : HI (fun z : Space×Space => (bf p z.1*bf q z.1)*(bf r z.2*bf s z.2)/‖z.1-z.2‖) (eri p q r s) := by
  have e : ‖Bm p q-Bm r s‖^2=∑ k∈range 3,(bm p q k-bm r s k)^2 := by simp [nsq,Bm,sum_range_succ]
  exact ((ga_c2 h k (Bm p q) (Bm r s)).mul (exp (-(ba p*ba q/(ba p+ba q))*bd p q)*exp (-(ba r*ba s/(ba r+ba s))*bd r s))).cg (fun z => by rw [bf_m h,bf_m k]; ring) (by simp only [eri,bs,ov,bw,e]; ring)
end
noncomputable section
open MeasureTheory Numerics Finset Real
open Filter Topology in
lemma cutoff {n u} (V : Cf n → ℝ) (b : ℝ) (H : ∀ ψ,(Particles.mk (fun _ => 1) V (Pauli u)).IsState ψ → b≤∫ x,(kinetic (fun _ => 1) ψ x+V x*ψ x^2))
    {ψ : Cf n → ℝ} (c : ContDiff ℝ (⊤:ℕ∞) ψ) (A : Pauli u ψ) {N E} (hN : HI (fun x => ψ x^2) N) (N0 : 0<N)
    (hE : HI (fun x => kinetic (fun _ => 1) ψ x+V x*ψ x^2) E) (K : Integrable (kinetic (fun _ => 1) ψ)) (mV : Measurable V) : b≤E/N := by
  let B : ContDiffBump (0:Space) := ⟨1,2,one_pos,one_lt_two⟩
  let η (x : Cf n) := ∏ i,B (x i)
  have ec : ContDiff ℝ (⊤:ℕ∞) η := contDiff_prod fun i _ => B.contDiff.comp (by fun_prop)
  have es : HasCompactSupport η := .intro (isCompact_univ_pi fun _ => B.hasCompactSupport) fun x h => by
    --> x : Cf n;  h : x ∉ Set.univ.pi fun x => tsupport ↑B  ⊢ η x = 0
    simp only [Set.mem_univ_pi,not_forall] at h; obtain ⟨i,h⟩ := h
    --> i : Fin n;  h : x i ∉ tsupport ↑B
    exact prod_eq_zero (mem_univ i) (image_eq_zero_of_notMem_tsupport h)
  have e0 : η 0=1 := prod_eq_one fun _ _ => B.one_of_mem_closedBall (by simp [B])
  have e1 x : η x^2≤1 := pow_le_one₀ (prod_nonneg fun _ _ => B.nonneg) (prod_le_one (fun _ _ => B.nonneg) fun _ _ => B.le_one)
  have ep (x : Cf n) (s : Equiv.Perm (Fin n)) : η (x∘s)=η x := Equiv.prod_comp s fun i => B (x i)
  clear_value η
  have c0 := c.continuous; have c1 := c.continuous_fderiv (by simp); have c2 := ec.continuous; have c3 := ec.continuous_fderiv (by simp)
  --> c0 : Continuous ψ;  c1 : Continuous (fderiv ℝ ψ);  c2 : Continuous η;  c3 : Continuous (fderiv ℝ η)
  obtain ⟨C,hC⟩ := Continuous.bounded_above_of_compact_support (f:=kinetic (fun _ => 1) η) (by unfold kinetic; fun_prop) ((es.fderiv ℝ).mono fun x a b => a (by simp [kinetic,b]))
  --> C : ℝ;  hC : ∀ (x : Fin n → Space), ‖kinetic (fun x => 1) η x‖ ≤ C
  let f (t : ℝ) x := η (t • x)*ψ x
  have fc t : ContDiff ℝ (⊤:ℕ∞) (f t) := by fun_prop
  have fd t x v : fderiv ℝ (f t) x v=η (t • x)*fderiv ℝ ψ x v+ψ x*(t*fderiv ℝ η (t • x) v) := by
    have := ec.differentiable (by simp)
    --> this : Differentiable ℝ η
    dsimp only [f]; rw [fderiv_fun_mul (by fun_prop) (c.differentiable (by simp) x)]; /-> ⊢ (η (t • x) • fderiv ℝ ψ x + ψ x • fderiv ℝ (fun x => η (t • x)) x) v = … -/ simp [fderiv_comp_smul]
  have kp (g : Cf n → ℝ) x : 0≤ kinetic (fun _ => 1) g x := by unfold kinetic; /-> ⊢ 0 ≤ ∑ i, ∑ k, (fderiv ℝ g x) (Pi.single i (EuclideanSpace.single k 1)) ^ 2 / (2 * (fun x => 1) i) -/ positivity
  --> kp : ∀ (g : Cf n → ℝ) (x : Fin n → Space), 0 ≤ kinetic (fun x => 1) g x
  have t1 : ContinuousAt (fun t => ∫ x,f t x^2) 0 := continuousAt_of_dominated (.of_forall fun t => ((fc t).continuous.pow 2).aestronglyMeasurable) (.of_forall fun t => .of_forall fun x => by rw [norm_of_nonneg (sq_nonneg _),mul_pow]; exact mul_le_of_le_one_left (sq_nonneg _) (e1 _)) hN.1 (.of_forall fun x => by fun_prop)
  have IV : Integrable fun x => V x*ψ x^2 := by simpa using hE.1.sub' K
  have t2 : ContinuousAt (fun t => ∫ x,(kinetic (fun _ => 1) (f t) x+V x*f t x^2)) 0 := by
    refine continuousAt_of_dominated (.of_forall fun t => Measurable.aestronglyMeasurable ?_) ?_ (((K.const_mul 2).add ((hN.1.const_mul 2).mul_const C)).add IV.norm) (.of_forall fun x => Continuous.continuousAt ?_)
    --> t : ℝ  ⊢ Measurable fun x => kinetic (fun x => 1) (f t) x + V x * f t x ^ 2
    · exact .add (Continuous.measurable (by unfold kinetic; simp only [fd]; fun_prop)) (mV.mul ((fc t).continuous.pow 2).measurable)
    --> ⊢ ∀ᶠ (x : ℝ) in 𝓝 0, ∀ᵐ (a : Fin n → Space), ‖kinetic (fun x => 1) (f x) a + V a * f x a ^ 2‖ ≤ (((fun x => 2 * kinetic (fun x => 1) ψ x) + fun x => 2 * ψ x ^ 2 * C) + fun a => ‖V a * ψ a ^ 2‖) a
    · filter_upwards [Icc_mem_nhds (show (-1:ℝ)<0 by simp) one_pos] with t ht
      --> t : ℝ;  ht : t ∈ Set.Icc (-1) 1
      --> ⊢ ∀ᵐ (a : Fin n → Space), ‖kinetic (fun x => 1) (f t) a + V a * f t a ^ 2‖ ≤ …
      refine .of_forall fun x => (norm_add_le _ _).trans (add_le_add ?_ ?_)
      --> x : Fin n → Space
      --> ⊢ ‖kinetic (fun x => 1) (f t) x‖ ≤ ((fun x => 2 * kinetic (fun x => 1) ψ x) + fun x => 2 * ψ x ^ 2 * C) x
      · rw [norm_of_nonneg (kp _ _)]; dsimp only [Pi.add_apply]
        --> ⊢ kinetic (fun x => 1) (f t) x ≤ 2 * kinetic (fun x => 1) ψ x + 2 * ψ x ^ 2 * C
        grw [← (le_norm_self _).trans (hC (t • x))]
        --> ⊢ kinetic (fun x => 1) (f t) x ≤ 2 * kinetic (fun x => 1) ψ x + 2 * ψ x ^ 2 * kinetic (fun x => 1) η (t • x)
        simp only [kinetic,fd,mul_sum,← sum_add_distrib]; refine sum_le_sum fun i _ => sum_le_sum fun k _ => ?_
        --> i : Fin n;  x✝¹ : i ∈ univ;  k : Fin 3;  x✝ : k ∈ univ
        --> ⊢ (η (t • x) * (fderiv ℝ ψ x) (Pi.single i (EuclideanSpace.single k 1)) + ψ x * (t * (fderiv ℝ η (t • x)) (Pi.single i (EuclideanSpace.single k 1)))) ^ 2 / (2 * 1) ≤ 2 * ((fderiv ℝ ψ x) (Pi.single i (EuclideanSpace.single k 1)) ^ 2 / (2 * 1)) + 2 * ψ x ^ 2 * ((fderiv ℝ η (t • x)) (Pi.single i (EuclideanSpace.single k 1)) ^ 2 / (2 * 1))
        generalize fderiv ℝ ψ x _=a; generalize fderiv ℝ η _ _=d
        --> a d : ℝ
        --> ⊢ (η (t • x) * a + ψ x * (t * d)) ^ 2 / (2 * 1) ≤ 2 * (a ^ 2 / (2 * 1)) + 2 * ψ x ^ 2 * (d ^ 2 / (2 * 1))
        have : t^2≤1 := by nlinarith [ht.1,ht.2]
        linarith [sq_nonneg (η (t • x)*a-ψ x*t*d),mul_le_of_le_one_left (sq_nonneg a) (e1 (t • x)),mul_le_of_le_one_left (sq_nonneg (ψ x*d)) this]
      --> x : Fin n → Space  ⊢ ‖V x * f t x ^ 2‖ ≤ (fun a => ‖V a * ψ a ^ 2‖) x
      · rw [mul_pow,mul_left_comm,norm_mul,norm_of_nonneg (sq_nonneg _)]; /-> ⊢ η (t • x) ^ 2 * ‖V x * ψ x ^ 2‖ ≤ (fun a => ‖V a * ψ a ^ 2‖) x -/ exact mul_le_of_le_one_left (norm_nonneg _) (e1 _)
    --> x : Fin n → Space  ⊢ Continuous fun x_1 => kinetic (fun x => 1) (f x_1) x + V x * f x_1 x ^ 2
    · simp only [kinetic,fd]; /-> ⊢ Continuous fun x_1 => ∑ x_2, ∑ x_3, (η (x_1 • x) * (fderiv ℝ ψ x) (Pi.single x_2 (EuclideanSpace.single x_3 1)) + ψ x * (x_1 * (fderiv ℝ η (x_1 • x)) (Pi.single x_2 (EuclideanSpace.single x_3 1)))) ^ 2 / (2 * 1) + V x * f x_1 x ^ 2 -/ fun_prop
  --> t2 : ContinuousAt (fun t => ∫ (x : Fin n → Space), kinetic (fun x => 1) (f t) x + V x * f t x ^ 2) 0
  have f0 : f 0=ψ := by simp [f,e0]
  simp only [ContinuousAt,f0,hN.2,hE.2] at t1 t2
  --> t1 : Tendsto (fun t => ∫ (x : Cf n), f t x ^ 2) (𝓝 0) (𝓝 N)
  --> t2 : Tendsto (fun t => ∫ (x : Fin n → Space), kinetic (fun x => 1) (f t) x + V x * f t x ^ 2) (𝓝 0) (𝓝 E)
  refine ge_of_tendsto ((t2.div t1 N0.ne').mono_left (nhdsWithin_le_nhds (s:={0}ᶜ))) ?_
  --> ⊢ ∀ᶠ (c : ℝ) in 𝓝[≠] 0, b ≤ ((fun t => ∫ (x : Fin n → Space), kinetic (fun x => 1) (f t) x + V x * f t x ^ 2) / fun t => ∫ (x : Cf n), f t x ^ 2) c
  filter_upwards [self_mem_nhdsWithin,nhdsWithin_le_nhds (t1.eventually (lt_mem_nhds N0))] with t (ht : t≠0) (p : 0<∫ x,f t x^2)
  --> t : ℝ;  ht : t ≠ 0;  p : 0 < ∫ (x : Cf n), f t x ^ 2
  --> ⊢ b ≤ ((fun t => ∫ (x : Fin n → Space), kinetic (fun x => 1) (f t) x + V x * f t x ^ 2) / fun t => ∫ (x : Cf n), f t x ^ 2) t
  obtain ⟨s,hs⟩ : ∃ s : ℝ,s^2=(∫ x,f t x^2)⁻¹ := ⟨_,sq_sqrt (inv_pos.2 p).le⟩
  refine (H (fun x => s*f t x) ⟨contDiff_const.mul (fc t),((es.comp_smul ht).mul_right (f':=ψ)).mul_left,fun i j a b x => ?_,?_⟩).trans_eq ?_
  --> H : ∀ (ψ : (Fin n → Space) → ℝ), … → b✝ ≤ …;  i j : Fin n;  a : i ≠ j;  b : ↑i < u ↔ ↑j < u
  --> x : Fin n → Space  ⊢ (fun x => s * f t x) (x ∘ ⇑(Equiv.swap i j)) = -(fun x => s * f t x) x
  · have : η (t • (x∘Equiv.swap i j))=η (t • x) := ep (t • x) _
    simp [f,this,A i j a b]
  --> ⊢ ∫ (x : Fin n → Space), (fun x => s * f t x) x ^ 2 = 1
  · simp only [mul_pow s,integral_const_mul,hs,inv_mul_cancel₀ p.ne']
  --> ⊢ ∫ (x : Fin n → Space), kinetic (fun x => 1) (fun x => s * f t x) x + V x * (s * f t x) ^ 2 = …
  · rw [Pi.div_apply,div_eq_inv_mul,← hs,← integral_const_mul]; congr 1; funext x
    --> x : Fin n → Space  ⊢ … = s ^ 2 * (kinetic (fun x => 1) (f t) x + V x * f t x ^ 2)
    simp only [kinetic,fderiv_const_mul ((fc t).differentiable (by simp) x),ContinuousLinearMap.smul_apply,smul_eq_mul,mul_pow s,mul_div_assoc,← mul_sum]; /-> ⊢ s ^ 2 * ∑ i, ∑ i_1, (fderiv ℝ (f t) x) (Pi.single i (EuclideanSpace.single i_1 1)) ^ 2 / (2 * 1) + V x * (s ^ 2 * f t x ^ 2) = s ^ 2 * (∑ x_1, ∑ x_2, (fderiv ℝ (f t) x) (Pi.single x_1 (EuclideanSpace.single x_2 1)) ^ 2 / (2 * 1) + V x * f t x ^ 2) -/ ring
section
open Equiv
variable {n : ℕ}
def sn (s : Perm (Fin n)) : ℝ := (Perm.sign s:ℤ)
lemma sn_sq (s : Perm (Fin n)) : sn s*sn s=1 := by unfold sn; norm_cast; simp
lemma sn_sw (s : Perm (Fin n)) {i j} (h : i≠j) : sn (s*swap i j)= -sn s := by simp [sn,h]
def GP (z : Fin n → Bool) : Finset (Perm (Fin n)) := univ.filter fun s => ∀ i,z (s i)=z i
lemma GP_m {z : Fin n → Bool} {s} : s∈GP z ↔ ∀ i,z (s i)=z i := by simp [GP]
lemma GP_s {z : Fin n → Bool} {s i j} (h : s∈GP z) : s*swap i j∈GP z ↔ z i=z j := by
  simp only [GP_m,Perm.mul_apply,GP_m.1 h]
  exact ⟨fun h => by simpa using h j,fun h k => by grind⟩
def AS (z : Fin n → Bool) (f : Perm (Fin n) → ℝ) := ∑ s∈GP z,sn s*f s
lemma AS_sq (z : Fin n → Bool) (f) : AS z f^2=∑ s∈GP z,∑ t∈GP z,sn s*sn t*(f s*f t) := by
  rw [sq,AS,sum_mul_sum]; /-> ⊢ ∑ i ∈ GP z, ∑ j ∈ GP z, sn i * f i * (sn j * f j) = ∑ s ∈ GP z, ∑ t ∈ GP z, sn s * sn t * (f s * f t) -/ exact sum_congr rfl fun _ _ => sum_congr rfl fun _ _ => by ring
def SL (z : Fin n → Bool) (φ : Fin n → Space → ℝ) (x : Cf n) := AS z fun s => ∏ i,φ (s i) (x i)
lemma SL_a (z : Fin n → Bool) (φ) {i j} (h : i≠j) (e : z i=z j) (x) : SL z φ (x∘swap i j)= -SL z φ x := by
  simp only [SL,AS,← sum_neg_distrib]
  --> ⊢ ∑ x_1 ∈ GP z, sn x_1 * ∏ i_1, φ (x_1 i_1) ((x ∘ ⇑(swap i j)) i_1) = ∑ x_1 ∈ GP z, -(sn x_1 * ∏ i, φ (x_1 i) (x i))
  refine sum_nbij' (·*swap i j) (·*swap i j) (fun s h => (GP_s h).2 e) (fun s h => (GP_s h).2 e) (by simp) (by simp) fun s _ => ?_
  --> s : Perm (Fin n);  x✝ : s ∈ GP z
  --> ⊢ sn s * ∏ i_1, φ (s i_1) ((x ∘ ⇑(swap i j)) i_1) = -(sn (s * swap i j) * ∏ i_1, φ ((s * swap i j) i_1) (x i_1))
  rw [sn_sw s h,← Equiv.prod_comp (swap i j)]; /-> ⊢ sn s * ∏ i_1, φ (s ((swap i j) i_1)) ((x ∘ ⇑(swap i j)) ((swap i j) i_1)) = -(-sn s * …) -/ simp
lemma perm2 {s t : Perm (Fin n)} {i j} (h : ∀ l,l≠i → l≠j → s l=t l) : t=s ∨ t=s*swap i j := by
  obtain ⟨r,rfl⟩ : ∃ r,t=s*r := ⟨s⁻¹*t,by simp⟩
  simp only [Perm.mul_apply,s.injective.eq_iff] at h
  have a := h (r i); have b := h (r j); have c := @r.injective.eq_iff _ _ _ i j
  simp only [r.injective.eq_iff] at a b
  by_cases e : r i=i
  · left; refine Equiv.ext fun l => congrArg s (?_ : r l=l); have := h l; grind
  · right; congr 1; refine Equiv.ext fun l => ?_; have := h l; grind
lemma SL1 (z : Fin n → Bool) {φ : Fin n → Space → ℝ} (O : ∀ a b,z a=z b → HI (fun x => φ a x*φ b x) (if a=b then 1 else 0)) {g : Fin n → Fin n → Space → ℝ} {G : Fin n → Fin n → ℝ} (H : ∀ a b,HI (g a b) (G a b)) (i) :
    HI (fun x : Cf n => ∑ s∈GP z,∑ t∈GP z,sn s*sn t*(g (s i) (t i) (x i)*∏ j∈univ.erase i,φ (s j) (x j)*φ (t j) (x j))) (∑ s∈GP z,G (s i) (s i)) := by
  refine .sum _ fun s hs => (HI.sum (GP z) fun t ht => (body1 (fun j => O (s j) (t j) (by rw [GP_m.1 hs,GP_m.1 ht])) i (H (s i) (t i))).mul (sn s*sn t)).cg (fun _ => rfl) ?_
  --> s : Perm (Fin n);  hs : s ∈ GP z
  --> ⊢ G (s i) (s i) = ∑ i_1 ∈ GP z, sn s * sn i_1 * (G (s i) (i_1 i) * ∏ j ∈ univ.erase i, if s j = i_1 j then 1 else 0)
  rw [sum_eq_single_of_mem s hs fun t _ e => ?_]; /-> ⊢ G (s i) (s i) = sn s * sn s * (G (s i) (s i) * ∏ j ∈ univ.erase i, if s j = s j then 1 else 0) -/ · simp [sn_sq]
  --> t : Perm (Fin n);  x✝ : t ∈ GP z;  e : t ≠ s
  --> ⊢ sn s * sn t * (G (s i) (t i) * ∏ j ∈ univ.erase i, if s j = t j then 1 else 0) = 0
  obtain ⟨l,a,b⟩ : ∃ l,l≠i ∧ s l≠t l := by
    by_contra! h; rcases perm2 (j:=i) fun l a _ => h l a with k|k
    --> h : ∀ (l : Fin n), l ≠ i → s l = t l;  k : t = s  ⊢ False
    exacts [e k,e (by rw [k,swap_self]; /-> k : t = s * swap i i  ⊢ s * Equiv.refl (Fin n) = s -/ rfl)]
  rw [prod_eq_zero (i:=l) (by simp [a]) (by simp [b])]; /-> ⊢ sn s * sn t * (G (s i) (t i) * 0) = 0 -/ simp
lemma SL2 (z : Fin (n+2) → Bool) {φ : Fin (n+2) → Space → ℝ} (O : ∀ a b,z a=z b → HI (fun x => φ a x*φ b x) (if a=b then 1 else 0)) {G : _ → _ → _ → _ → ℝ}
    (H : ∀ a b c d,HI (fun p : Space×Space => (φ a p.1*φ b p.1)*(φ c p.2*φ d p.2)/‖p.1-p.2‖) (G a b c d)) (i j) :
    HI (fun x => SL z φ x^2/‖x i-x j‖) (∑ s∈GP z,(G (s i) (s i) (s j) (s j)-if z (s i)=z (s j) then G (s i) (s j) (s j) (s i) else 0)) := by
  by_cases e : j=i; /-> e : j = i -/ · simp [e,HI]
  --> e : ¬j = i
  simp only [SL,AS_sq,sum_div,← prod_mul_distrib,mul_div_assoc]
  --> ⊢ HI (fun x => ∑ x_1 ∈ GP z, ∑ x_2 ∈ GP z, sn x_1 * sn x_2 * ((∏ x_3, φ (x_1 x_3) (x x_3) * φ (x_2 x_3) (x x_3)) / ‖x i - x j‖)) …
  refine .sum _ fun s hs => (HI.sum (GP z) fun t ht => (body2 (fun j => O (s j) (t j) (by rw [GP_m.1 hs,GP_m.1 ht])) e (H _ _ _ _)).mul (sn s*sn t)).cg (fun _ => rfl) ?_
  --> s : Perm (Fin (n + 2));  hs : s ∈ GP z
  --> ⊢ … = ∑ i_1 ∈ GP z, sn s * sn i_1 * (G (s i) (i_1 i) (s j) (i_1 j) * ∏ l, if l = i ∨ l = j then 1 else if s l = i_1 l then 1 else 0)
  have ne : s*swap i j≠s := by simp [Ne.symm e]
  trans ∑ t∈GP z,((if t=s then G (s i) (s i) (s j) (s j) else 0)-if t=s*swap i j then G (s i) (s j) (s j) (s i) else 0)
  --> ⊢ … = ∑ t ∈ GP z, ((if t = s then G (s i) (s i) (s j) (s j) else 0) - if t = s * swap i j then G (s i) (s j) (s j) (s i) else 0)
  · simp [hs,GP_s hs,GP_m.1 hs]
  --> ⊢ ∑ t ∈ GP z, ((if t = s then G (s i) (s i) (s j) (s j) else 0) - if t = s * swap i j then G (s i) (s j) (s j) (s i) else 0) = …
  refine sum_congr rfl fun t _ => ?_
  --> t : Perm (Fin (n + 2));  x✝ : t ∈ GP z
  --> ⊢ … = sn s * sn t * (G (s i) (t i) (s j) (t j) * ∏ l, if l = i ∨ l = j then 1 else if s l = t l then 1 else 0)
  by_cases a : t=s; /-> a : t = s -/ · rw [a,if_neg ne.symm]; /-> ⊢ (if s = s then G (s i) (s i) (s j) (s j) else 0) - 0 = sn s * sn s * (G (s i) (s i) (s j) (s j) * ∏ l, if l = i ∨ l = j then 1 else if s l = s l then 1 else 0) -/ simp [sn_sq]
  --> a : ¬t = s
  by_cases b : t=s*swap i j
  --> b : t = s * swap i j
  · rw [if_neg a,b,sn_sw s (Ne.symm e),prod_eq_one fun l _ => by simp only [Perm.mul_apply]; grind]; /-> ⊢ (0 - if s * swap i j = s * swap i j then G (s i) (s j) (s j) (s i) else 0) = sn s * -sn s * (G (s i) ((s * swap i j) i) (s j) ((s * swap i j) j) * 1) -/ simp [sn_sq]
  --> b : ¬t = s * swap i j
  obtain ⟨l,c,d,f⟩ : ∃ l,l≠i ∧ l≠j ∧ s l≠t l := by by_contra! h; /-> h : ∀ (l : Fin (n + 2)), l ≠ i → l ≠ j → s l = t l  ⊢ False -/ exact (perm2 h).elim a b
  rw [prod_eq_zero (mem_univ l) (by simp [c,d,f])]; /-> ⊢ … = sn s * sn t * (G (s i) (t i) (s j) (t j) * 0) -/ simp [a,b]
lemma SL_d (z : Fin n → Bool) {φ : Fin n → Space → ℝ} (c : ∀ a,Differentiable ℝ (φ a)) (x i v) : fderiv ℝ (SL z φ) x (Pi.single i v)=AS z fun s => fderiv ℝ (φ (s i)) (x i) v*∏ j∈univ.erase i,φ (s j) (x j) := by
  have : HasFDerivAt (SL z φ) _ x := HasFDerivAt.fun_sum (u:=GP z) fun s _ => (HasFDerivAt.finset_prod (u:=univ) fun j _ => (c (s j) (x j)).hasFDerivAt.comp x (hasFDerivAt_apply (𝕜:=ℝ) j x)).const_mul (sn s)
  --> this : HasFDerivAt (SL z φ) (∑ i ∈ GP z, sn i • ∑ i_1, (∏ j ∈ univ.erase i_1, φ (i j) (x j)) • fderiv ℝ (φ (i i_1)) (x i_1) ∘SL ContinuousLinearMap.proj i_1) x
  rw [this.fderiv]; simp only [ContinuousLinearMap.sum_apply,ContinuousLinearMap.smul_apply]
  --> ⊢ ∑ x_1 ∈ GP z, sn x_1 • ∑ x_2, (∏ j ∈ univ.erase x_2, φ (x_1 j) (x j)) • (fderiv ℝ (φ (x_1 x_2)) (x x_2) ∘SL ContinuousLinearMap.proj x_2) (Pi.single i v) = …
  refine sum_congr rfl fun s _ => ?_
  --> s : Perm (Fin n);  x✝ : s ∈ GP z
  --> ⊢ sn s • ∑ x_1, (∏ j ∈ univ.erase x_1, φ (s j) (x j)) • (fderiv ℝ (φ (s x_1)) (x x_1) ∘SL ContinuousLinearMap.proj x_1) (Pi.single i v) = sn s * (fun s => …) s
  rw [sum_eq_single_of_mem i (mem_univ _) fun j _ h => by simp [h]]; /-> ⊢ sn s • (∏ j ∈ univ.erase i, φ (s j) (x j)) • (fderiv ℝ (φ (s i)) (x i) ∘SL ContinuousLinearMap.proj i) (Pi.single i v) = … -/ simp [mul_comm]
lemma slater (u : ℕ) (z : Fin (n+2) → Bool) (hz : ∀ i,z i=decide (i.val<u)) {φ : Fin (n+2) → Space → ℝ} (c : ∀ a,ContDiff ℝ (⊤:ℕ∞) (φ a)) (O : ∀ a b,z a=z b → HI (fun x => φ a x*φ b x) (if a=b then 1 else 0)) {G : _ → _ → _ → _ → ℝ} {T : _ → _ → ℝ}
    (H : ∀ a b c d,HI (fun p : Space×Space => (φ a p.1*φ b p.1)*(φ c p.2*φ d p.2)/‖p.1-p.2‖) (G a b c d)) (H1 : ∀ a b,HI (h1f (φ a) (φ b)) (T a b))
    (K : ∀ k a b,Integrable fun x => fderiv ℝ (φ a) x (ek k)*fderiv ℝ (φ b) x (ek k))
    (V : Cf (n+2) → ℝ) (hV : ∀ x,V x=∑ i,((∑ j∈Iio i,1/‖x i-x j‖)-∑ A∈range 36,Zn A/‖x i-Rn A‖)+en)
    (b : ℝ) (B : ∀ ψ,(Particles.mk (fun _ => 1) V (Pauli u)).IsState ψ → b≤∫ x,(kinetic (fun _ => 1) ψ x+V x*ψ x^2)) :
    b≤ en+∑ a,T a a+(∑ a,∑ b,(G a a b b-if z a=z b then G a b b a else 0))/2 := by
  have d := SL_d z fun a => (c a).differentiable (by simp)
  --> d : ∀ (x : Cf (n + 2)) (i : Fin (n + 2)) (v : Space), (fderiv ℝ (SL z φ) x) (Pi.single i v) = AS z fun s => (fderiv ℝ (φ (s i)) (x i)) v * ∏ j ∈ univ.erase i, φ (s j) (x j)
  have N : HI (fun x => SL z φ x^2) (GP z).card := by
    have I a b : Integrable fun x => φ a x*φ b x := by
      have L a : MemLp (φ a) 2 := (memLp_two_iff_integrable_sq (c a).continuous.aestronglyMeasurable).2 (by simpa only [sq] using (O a a rfl).1)
      exact (L a).integrable_mul (L b)
    refine (SL1 z O (fun a b => .of (I a b)) 0).cg (fun x => ?_) (by simp [(O _ _ rfl).2])
    --> x : Cf (n + 2)
    --> ⊢ SL z φ x ^ 2 = ∑ s ∈ GP z, ∑ t ∈ GP z, sn s * sn t * (φ (s 0) (x 0) * φ (t 0) (x 0) * ∏ j ∈ univ.erase 0, φ (s j) (x j) * φ (t j) (x j))
    simp only [SL,AS_sq,← prod_mul_distrib]; /-> ⊢ ∑ x_1 ∈ GP z, ∑ x_2 ∈ GP z, sn x_1 * sn x_2 * ∏ x_3, φ (x_1 x_3) (x x_3) * φ (x_2 x_3) (x x_3) = … -/ simp only [← mul_prod_erase univ _ (mem_univ (0:Fin (n+2)))]
  have p : (0:ℝ)<(GP z).card := Nat.cast_pos.2 (card_pos.2 ⟨1,by simp [GP]⟩)
  have E1 i : HI (fun x => (∑ k,fderiv ℝ (SL z φ) x (Pi.single i (ek k))^2)/2-(∑ A∈range 36,Zn A/‖x i-Rn A‖)*SL z φ x^2) (∑ s∈GP z,T (s i) (s i)) := (SL1 z O H1 i).cg (fun x => by
    --> i : Fin (n + 2);  x : Cf (n + 2)
    --> ⊢ (∑ k, (fderiv ℝ (SL z φ) x) (Pi.single i (ek k)) ^ 2) / 2 - (∑ A ∈ range 36, Zn A / ‖x i - Rn A‖) * SL z φ x ^ 2 = ∑ s ∈ GP z, ∑ t ∈ GP z, sn s * sn t * (h1f (φ (s i)) (φ (t i)) (x i) * ∏ j ∈ univ.erase i, φ (s j) (x j) * φ (t j) (x j))
    simp only [d,h1f]; generalize (∑ A∈range 36,Zn A/‖x i-Rn A‖)=W
    --> W : ℝ
    --> ⊢ (∑ x_1, (AS z fun s => (fderiv ℝ (φ (s i)) (x i)) (ek x_1) * ∏ j ∈ univ.erase i, φ (s j) (x j)) ^ 2) / 2 - W * SL z φ x ^ 2 = ∑ s ∈ GP z, ∑ t ∈ GP z, sn s * sn t * (((∑ k, (fderiv ℝ (φ (s i)) (x i)) (ek k) * (fderiv ℝ (φ (t i)) (x i)) (ek k)) / 2 - W * (φ (s i) (x i) * φ (t i) (x i))) * …)
    simp only [Fin.sum_univ_three,SL,AS_sq,mul_sum,← sum_add_distrib,sum_div,← sum_sub_distrib,prod_mul_distrib]
    exact sum_congr rfl fun _ _ => sum_congr rfl fun _ _ => by simp only [← mul_prod_erase univ _ (mem_univ i)]; ring) rfl
  have E2 := ((N.mul en).add (.sum univ fun i _ => E1 i)).add ((HI.sum univ fun i _ => .sum univ fun j _ => SL2 z O H i j).mul (1/2))
  --> E2 : HI (fun x => en * SL z φ x ^ 2 + ∑ i, ((∑ k, (fderiv ℝ (SL z φ) x) (Pi.single i (ek k)) ^ 2) / 2 - (∑ A ∈ range 36, Zn A / ‖x i - Rn A‖) * SL z φ x ^ 2) + 1 / 2 * ∑ i, ∑ i_1, SL z φ x ^ 2 / ‖x i - x i_1‖) (en * ↑(#(GP z)) + ∑ i, ∑ s ∈ GP z, T (s i) (s i) + 1 / 2 * ∑ i, ∑ i_1, ∑ s ∈ GP z, (G (s i) (s i) (s i_1) (s i_1) - if z (s i) = z (s i_1) then G (s i) (s i_1) (s i_1) (s i) else 0))
  refine (cutoff V b B (by unfold SL AS; exact .sum fun s _ => contDiff_const.mul (contDiff_prod fun i _ => (c _).comp (by fun_prop))) (fun i j a b => SL_a z φ a (by simp only [hz,b])) N p (E2.cg (fun x => ?_) rfl) ?_ (by rw [funext hV]; fun_prop)).trans_eq ?_
  --> x : Cf (n + 2)
  --> ⊢ kinetic (fun x => 1) (SL z φ) x + V x * SL z φ x ^ 2 = en * SL z φ x ^ 2 + ∑ i, ((∑ k, (fderiv ℝ (SL z φ) x) (Pi.single i (ek k)) ^ 2) / 2 - (∑ A ∈ range 36, Zn A / ‖x i - Rn A‖) * SL z φ x ^ 2) + 1 / 2 * ∑ i, ∑ i_1, SL z φ x ^ 2 / ‖x i - x i_1‖
  · rw [pairs (fun i j => SL z φ x^2/‖x i-x j‖) fun i j => by rw [norm_sub_rev]]
    --> ⊢ … = … + 1 / 2 * (2 * ∑ i, ∑ j < i, SL z φ x ^ 2 / ‖x i - x j‖ + ∑ i, SL z φ x ^ 2 / ‖x i - x i‖)
    simp only [hV,kinetic,sub_self,norm_zero,inv_zero,sum_const_zero,sum_sub_distrib,div_eq_mul_inv,← sum_mul,← mul_sum,ek]; ring
  --> ⊢ Integrable (kinetic (fun x => 1) (SL z φ)) volume
  · refine integrable_finset_sum _ fun i _ => integrable_finset_sum _ fun k _ => .div_const ((SL1 z O (fun a b => .of (K k a b)) i).cg (fun x => ?_) rfl).1 _
    --> i : Fin (n + 2);  x✝¹ : i ∈ univ;  k : Fin 3;  x✝ : k ∈ univ;  x : Cf (n + 2)
    --> ⊢ (fderiv ℝ (SL z φ) x) (Pi.single i (EuclideanSpace.single k 1)) ^ 2 = ∑ s ∈ GP z, ∑ t ∈ GP z, sn s * sn t * ((fderiv ℝ (φ (s i)) (x i)) (ek k) * (fderiv ℝ (φ (t i)) (x i)) (ek k) * ∏ j ∈ univ.erase i, φ (s j) (x j) * φ (t j) (x j))
    simp only [d,AS_sq,prod_mul_distrib]; exact sum_congr rfl fun _ _ => sum_congr rfl fun _ _ => by ring
  --> ⊢ (en * ↑(#(GP z)) + ∑ i, ∑ s ∈ GP z, T (s i) (s i) + 1 / 2 * ∑ i, ∑ i_1, ∑ s ∈ GP z, (G (s i) (s i) (s i_1) (s i_1) - if z (s i) = z (s i_1) then G (s i) (s i_1) (s i_1) (s i) else 0)) / ↑(#(GP z)) = …
  · have a (f : Fin (n+2) → ℝ) : ∑ i,∑ s∈GP z,f (s i)=(GP z).card*∑ i,f i := by rw [sum_comm]; /-> ⊢ ∑ y ∈ GP z, ∑ x, f (y x) = ↑(#(GP z)) * ∑ i, f i -/ simp [Equiv.sum_comp]
    have b (f : Fin (n+2) → Fin (n+2) → ℝ) : ∑ i,∑ j,∑ s∈GP z,f (s i) (s j)=(GP z).card*∑ i,∑ j,f i j := by
      rw [← a]; refine sum_congr rfl fun i _ => ?_; rw [sum_comm]; /-> i : Fin (n + 2);  x✝ : i ∈ univ  ⊢ ∑ y ∈ GP z, ∑ x, f (y i) (y x) = ∑ s ∈ GP z, ∑ j, f (s i) j -/ simp [Equiv.sum_comp]
    rw [a fun a => T a a,b fun a b => G a a b b-if z a=z b then G a b b a else 0]; /-> ⊢ (en * ↑(#(GP z)) + ↑(#(GP z)) * ∑ i, T i i + 1 / 2 * (↑(#(GP z)) * ∑ i, ∑ j, (G i i j j - if z i = z j then G i j j i else 0))) / ↑(#(GP z)) = … -/ field_simp
end
end
noncomputable section
open MeasureTheory Numerics Finset Real
def bl (n : ℕ) (u v : ℕ → ℝ) (M : ℕ → ℕ → ℝ) := ∑ p∈range n,∑ q∈range n,u p*v q*M p q
lemma bl_s (n u v) {M : ℕ → ℕ → ℝ} (h : ∀ p q,M p q=M q p) : bl n u v M=bl n v u M := by
  unfold bl; rw [sum_comm]; /-> ⊢ ∑ y ∈ range n, ∑ x ∈ range n, u x * v y * M x y = ∑ p ∈ range n, ∑ q ∈ range n, v p * u q * M p q -/ exact sum_congr rfl fun _ _ => sum_congr rfl fun _ _ => by rw [h]; /-> x✝² : x✝³ ∈ range n;  x✝ : x✝¹ ∈ range n  ⊢ u x✝¹ * v x✝³ * M x✝³ x✝¹ = v x✝³ * u x✝¹ * M x✝³ x✝¹ -/ ring
lemma bl_sum (n m u v) (M : ℕ → ℕ → ℕ → ℝ) : ∑ i∈range m,bl n u v (M i)=bl n u v fun p q => ∑ i∈range m,M i p q := by
  simp only [bl,mul_sum]; rw [sum_comm]; /-> ⊢ ∑ y ∈ range n, ∑ x ∈ range m, ∑ q ∈ range n, u y * v q * M x y q = ∑ x ∈ range n, ∑ x_1 ∈ range n, ∑ i ∈ range m, u x * v x_1 * M i x x_1 -/ exact sum_congr rfl fun _ _ => sum_comm
lemma bs_s (p q) : bs p q=bs q p := by simp only [bs,ov,← bd_eq,norm_sub_rev (Bx p),add_comm (ba p),mul_comm (ba p)]
lemma gm_e (i j) : gm i j=bl 289 (bc i) (bc j) bs := by
  simp only [gm,sc,bl,mul_sum]; /-> ⊢ ∑ p ∈ range 289, ∑ i_1 ∈ range 289, bc i p * (bs p i_1 * bc j i_1) = ∑ p ∈ range 289, ∑ q ∈ range 289, bc i p * bc j q * bs p q -/ exact sum_congr rfl fun _ _ => sum_congr rfl fun _ _ => by ring
lemma gm_s (i j) : gm i j=gm j i := by rw [gm_e,gm_e,bl_s _ _ _ bs_s]
lemma gs_o (P : ∀ i<74,0<bl 74 (gs i) (gs i) gm) : ∀ i<74,∀ j< i,bl 74 (gs j) (gs i) gm=0 := by
  let a j i := ∑ q∈range 74,gs j q*gm q i
  have e j i : bl 74 (gs j) (gs i) gm=∑ p∈range 74,gs i p*a j p := by
    rw [bl,sum_comm]; simp only [a,mul_sum]; /-> ⊢ ∑ y ∈ range 74, ∑ x ∈ range 74, gs j x * gs i y * gm x y = ∑ x ∈ range 74, ∑ i_1 ∈ range 74, gs i x * (gs j i_1 * gm i_1 x) -/ exact sum_congr rfl fun _ _ => sum_congr rfl fun _ _ => by ring
  have R j i (h : i<74) : bl 74 (gs j) (gs i) gm=a j i-∑ k∈range 74,if k< i then a k i/a k k*bl 74 (gs j) (gs k) gm else 0 := by
    have g p : gs i p=(if i=p then 1 else 0)-∑ k∈range 74,if k< i then a k i/a k k*gs k p else 0 := by rw [gs]; /-> ⊢ (↑(if i = p then 1 else 0) - ∑ j ∈ range 74, if j < i then ((∑ q ∈ range 74, gs j q * gm q i) / ∑ q ∈ range 74, gs j q * gm q j) * gs j p else 0) = … -/ simp [a]
    simp only [e,g,sub_mul,sum_sub_distrib,sum_mul]; rw [sum_comm]; /-> ⊢ ∑ x ∈ range 74, (if i = x then 1 else 0) * a j x - ∑ y ∈ range 74, ∑ x ∈ range 74, (if y < i then a y i / a y y * gs y x else 0) * a j x = a j i - ∑ x ∈ range 74, if x < i then a x i / a x x * ∑ p ∈ range 74, gs x p * a j p else 0 -/ simp [h,mul_sum,mul_assoc]
  intro i; induction i using Nat.strong_induction_on with | _ i ih =>
  --> i : ℕ;  ih : ∀ m < i, m < 74 → ∀ j < m, bl 74 (gs j) (gs m) gm = 0
  --> ⊢ i < 74 → ∀ j < i, bl 74 (gs j) (gs i) gm = 0
  intro h j l
  --> h : i < 74;  j : ℕ;  l : j < i
  have d : bl 74 (gs j) (gs j) gm=a j j := by
    rw [R j j (by omega),sum_eq_zero fun k _ => ?_,sub_zero]
    --> k : ℕ;  x✝ : k ∈ range 74  ⊢ (if k < j then a k j / a k k * bl 74 (gs j) (gs k) gm else 0) = 0
    split_ifs with c; rw [bl_s _ _ _ gm_s,ih j l (by omega) k c,mul_zero]; /-> c : ¬k < j  ⊢ 0 = 0 -/ rfl
  have p := P j (by omega); rw [d] at p
  --> p : 0 < a j j
  rw [R j i h,sum_eq_single_of_mem j (mem_range.2 (by omega)) fun k _ n => ?_]
  --> ⊢ (a j i - if j < i then a j i / a j j * bl 74 (gs j) (gs j) gm else 0) = 0
  · simp [l,d,p.ne']
  --> k : ℕ;  x✝ : k ∈ range 74;  n : k ≠ j
  --> ⊢ (if k < i then a k i / a k k * bl 74 (gs j) (gs k) gm else 0) = 0
  split_ifs with c; swap; /-> c : ¬k < i  ⊢ 0 = 0 -/ rfl
  --> c : k < i  ⊢ a k i / a k k * bl 74 (gs j) (gs k) gm = 0
  rcases n.lt_or_gt with b|b
  --> b : k < j
  · rw [bl_s _ _ _ gm_s,ih j l (by omega) k b,mul_zero]
  --> b : j < k
  · rw [ih k c (by omega) j b,mul_zero]
lemma bl_l (n m) (c : ℕ → ℝ) (u : ℕ → ℕ → ℝ) (v M) : bl n (fun p => ∑ i∈range m,c i*u i p) v M=∑ i∈range m,c i*bl n (u i) v M := by
  simp only [bl,mul_sum,sum_mul,mul_assoc]; symm; rw [sum_comm]; /-> ⊢ ∑ y ∈ range n, ∑ x ∈ range m, ∑ i ∈ range n, c x * (u x y * (v i * M y i)) = ∑ x ∈ range n, ∑ x_1 ∈ range n, ∑ x_2 ∈ range m, c x_2 * (u x_2 x * (v x_1 * M x x_1)) -/ exact sum_congr rfl fun _ _ => sum_comm
lemma oc_e (i j) : bl 289 (oc i) (oc j) bs=bl 74 (gs i) (gs j) gm := by
  refine (bl_l 289 74 (gs i) bc _ _).trans (sum_congr rfl fun a _ => ?_)
  --> a : ℕ;  x✝ : a ∈ range 74
  --> ⊢ gs i a * bl 289 (bc a) (oc j) bs = ∑ q ∈ range 74, gs i a * gs j q * gm a q
  rw [bl_s _ _ _ bs_s]; unfold oc; rw [bl_l,mul_sum]; /-> ⊢ ∑ i_1 ∈ range 74, gs i a * (gs j i_1 * bl 289 (bc i_1) (bc a) bs) = ∑ q ∈ range 74, gs i a * gs j q * gm a q -/ exact sum_congr rfl fun b _ => by rw [gm_s,gm_e,mul_assoc]
lemma cc_o (P : ∀ i<74,0<onr i) {i j} (a : i<74) (b : j<74) : bl 289 (cc i) (cc j) bs=if i=j then 1 else 0 := by
  have : bl 289 (cc i) (cc j) bs=bl 289 (oc i) (oc j) bs/(√(onr i)*√(onr j)) := by
    simp only [bl,cc,sum_div]; /-> ⊢ ∑ p ∈ range 289, ∑ q ∈ range 289, oc i p / √(onr i) * (oc j q / √(onr j)) * bs p q = ∑ x ∈ range 289, ∑ i_1 ∈ range 289, oc i x * oc j i_1 * bs x i_1 / (√(onr i) * √(onr j)) -/ exact sum_congr rfl fun _ _ => sum_congr rfl fun _ _ => by ring
  have o := gs_o fun i h => by rw [← oc_e]; /-> a : i✝ < 74;  this : bl 289 (cc i✝) (cc j) bs = bl 289 (oc i✝) (oc j) bs / (√(onr i✝) * √(onr j));  h : i < 74  ⊢ 0 < bl 289 (oc i) (oc i) bs -/ exact P i h
  --> o : ∀ i < 74, ∀ j < i, bl 74 (gs j) (gs i) gm = 0
  rw [this]; split_ifs with h
  --> h : i = j  ⊢ bl 289 (oc i) (oc j) bs / (√(onr i) * √(onr j)) = 1
  · rw [h,mul_self_sqrt (P j b).le]; /-> ⊢ bl 289 (oc j) (oc j) bs / onr j = 1 -/ exact div_self (P j b).ne'
  --> h : ¬i = j  ⊢ bl 289 (oc i) (oc j) bs / (√(onr i) * √(onr j)) = 0
  rw [oc_e]; rcases lt_or_gt_of_ne h with h|h
  --> h : i < j  ⊢ bl 74 (gs i) (gs j) gm / (√(onr i) * √(onr j)) = 0
  · rw [o j b i h,zero_div]
  --> h : j < i  ⊢ bl 74 (gs i) (gs j) gm / (√(onr i) * √(onr j)) = 0
  · rw [bl_s _ _ _ gm_s,o i a j h,zero_div]
def mo (i : ℕ) (x : Space) := ∑ p∈range 289,cc i p*bf p x
lemma mo_s (i) : ContDiff ℝ (⊤:ℕ∞) (mo i) := .sum fun _ _ => contDiff_const.mul (ga_s _ _)
lemma mo_d (i x v) : fderiv ℝ (mo i) x v=∑ p∈range 289,cc i p*fderiv ℝ (bf p) x v := by
  have : HasFDerivAt (mo i) _ x := HasFDerivAt.fun_sum (u:=range 289) fun p _ => ((ga_s (ba p) (Bx p)).differentiable (by simp) x).hasFDerivAt.const_mul (cc i p)
  --> this : HasFDerivAt (mo i) (∑ i_1 ∈ range 289, cc i i_1 • fderiv ℝ (ga (ba i_1) (Bx i_1)) x) x
  rw [this.fderiv]; /-> ⊢ (∑ i_1 ∈ range 289, cc i i_1 • fderiv ℝ (ga (ba i_1) (Bx i_1)) x) v = … -/ simp [bf]
lemma bl_m (n) (u v f g : ℕ → ℝ) : (∑ p∈range n,u p*f p)*(∑ p∈range n,v p*g p)=bl n u v fun p q => f p*g q := by
  rw [sum_mul_sum]; /-> ⊢ ∑ i ∈ range n, ∑ j ∈ range n, u i * f i * (v j * g j) = bl n u v fun p q => f p * g q -/ exact sum_congr rfl fun _ _ => sum_congr rfl fun _ _ => by ring
def GG (a b c d : ℕ) := bl 289 (cc a) (cc b) fun p q => bl 289 (cc c) (cc d) (eri p q)
section
variable (P : ∀ p<289,0<ba p)
include P
lemma HI_bl {α} [MeasureSpace α] {f : ℕ → ℕ → α → ℝ} {M : ℕ → ℕ → ℝ} (u v) (h : ∀ p q,0<ba p+ba q → HI (f p q) (M p q)) : HI (fun x => bl 289 u v fun p q => f p q x) (bl 289 u v M) :=
  .sum _ fun p a => .sum _ fun q b => (h p q (add_pos (P p (mem_range.1 a)) (P q (mem_range.1 b)))).mul _
lemma mo_o (a b) : HI (fun x => mo a x*mo b x) (bl 289 (cc a) (cc b) bs) := (HI_bl P _ _ fun _ _ => bf_o).cg (fun _ => bl_m ..) rfl
lemma mo_1 (a b) : HI (h1f (mo a) (mo b)) (bl 289 (cc a) (cc b) one) := (HI_bl P (cc a) (cc b) fun _ _ => bf_1).cg (fun x => by
  --> ⊢ h1f (mo a) (mo b) x = bl 289 (cc a) (cc b) fun p q => h1f (bf p) (bf q) x
  simp only [h1f,mo_d]; generalize (∑ A∈range 36,Zn A/‖x-Rn A‖)=W
  --> W : ℝ
  --> ⊢ (∑ x_1, (∑ p ∈ range 289, cc a p * (fderiv ℝ (bf p) x) (ek x_1)) * ∑ p ∈ range 289, cc b p * (fderiv ℝ (bf p) x) (ek x_1)) / 2 - W * (mo a x * mo b x) = bl 289 (cc a) (cc b) fun p q => (∑ k, (fderiv ℝ (bf p) x) (ek k) * (fderiv ℝ (bf q) x) (ek k)) / 2 - W * (bf p x * bf q x)
  simp only [mo,bl_m,Fin.sum_univ_three]
  simp only [bl,mul_sum,← sum_add_distrib,sum_div,← sum_sub_distrib]; exact sum_congr rfl fun _ _ => sum_congr rfl fun _ _ => by ring) rfl
lemma mo_k (k a b) : Integrable fun x => fderiv ℝ (mo a) x (ek k)*fderiv ℝ (mo b) x (ek k) := by
  simp only [mo_d,bl_m]
  --> ⊢ Integrable (fun x => bl 289 (cc a) (cc b) fun p q => (fderiv ℝ (bf p) x) (ek k) * (fderiv ℝ (bf q) x) (ek k)) volume
  refine (HI_bl P _ _ fun p q h => .of (((mom3 h (Bm p q) k (Bx p k) (Bx q k)).mul (4*ba p*ba q*exp (-(ba p*ba q/(ba p+ba q))*bd p q))).cg (fun x => ?_) rfl).1).1
  --> p q : ℕ;  h : 0 < ba p + ba q;  x : Space
  --> ⊢ … = 4 * ba p * ba q * rexp (-(ba p * ba q / (ba p + ba q)) * bd p q) * ((x.ofLp k - (Bx p).ofLp k) * (x.ofLp k - (Bx q).ofLp k) * ga (ba p + ba q) (Bm p q) x)
  have := bf_m h x
  --> this : bf p x * bf q x = rexp (-(ba p * ba q / (ba p + ba q)) * bd p q) * ga (ba p + ba q) (Bm p q) x
  simp only [bf,ga_d] at this ⊢; /-> this : ga (ba p) (Bx p) x * ga (ba q) (Bx q) x = …  ⊢ -2 * ba p * (x.ofLp k - (Bx p).ofLp k) * ga (ba p) (Bx p) x * (-2 * ba q * (x.ofLp k - (Bx q).ofLp k) * ga (ba q) (Bx q) x) = … -/ linear_combination 4*ba p*ba q*(x k-Bx p k)*(x k-Bx q k)*this
lemma mo_2 (a b c d) : HI (fun z : Space×Space => (mo a z.1*mo b z.1)*(mo c z.2*mo d z.2)/‖z.1-z.2‖) (GG a b c d) :=
  (HI_bl P (cc a) (cc b) fun _ _ h => HI_bl P (cc c) (cc d) fun _ _ k => bf_2 h k).cg (fun z => by
    --> ⊢ mo a z.1 * mo b z.1 * (mo c z.2 * mo d z.2) / ‖z.1 - z.2‖ = bl 289 (cc a) (cc b) fun p q => bl 289 (cc c) (cc d) fun p_1 q_1 => bf p z.1 * bf q z.1 * (bf p_1 z.2 * bf q_1 z.2) / ‖z.1 - z.2‖
    simp only [mo,bl_m]; simp only [bl,sum_mul]; simp only [mul_sum,sum_div]
    --> ⊢ ∑ x ∈ range 289, ∑ x_1 ∈ range 289, ∑ x_2 ∈ range 289, ∑ i ∈ range 289, cc a x * cc b x_1 * (bf x z.1 * bf x_1 z.1) * (cc c x_2 * cc d i * (bf x_2 z.2 * bf i z.2)) / ‖z.1 - z.2‖ = ∑ x ∈ range 289, ∑ x_1 ∈ range 289, ∑ x_2 ∈ range 289, ∑ i ∈ range 289, cc a x * cc b x_1 * (cc c x_2 * cc d i * (bf x z.1 * bf x_1 z.1 * (bf x_2 z.2 * bf i z.2) / ‖z.1 - z.2‖))
    iterate 4 refine sum_congr rfl fun _ _ => ?_
    --> x✝⁶ : x✝⁷ ∈ range 289;  x✝⁴ : x✝⁵ ∈ range 289;  x✝² : x✝³ ∈ range 289;  x✝ : x✝¹ ∈ range 289
    --> ⊢ cc a x✝⁷ * cc b x✝⁵ * (bf x✝⁷ z.1 * bf x✝⁵ z.1) * (cc c x✝³ * cc d x✝¹ * (bf x✝³ z.2 * bf x✝¹ z.2)) / ‖z.1 - z.2‖ = cc a x✝⁷ * cc b x✝⁵ * (cc c x✝³ * cc d x✝¹ * (bf x✝⁷ z.1 * bf x✝⁵ z.1 * (bf x✝³ z.2 * bf x✝¹ z.2) / ‖z.1 - z.2‖))
    ring) rfl
end
lemma tri (n) (f : ℕ → ℕ → ℝ) (h : ∀ p q,f p q=f q p) : ∑ p∈range n,∑ q∈range (p+1),(wt p q:ℝ)*f p q=∑ p∈range n,∑ q∈range n,f p q := by
  induction n with
  --> ⊢ ∑ p ∈ range 0, ∑ q ∈ range (p + 1), ↑(wt p q) * f p q = ∑ p ∈ range 0, ∑ q ∈ range 0, f p q
  | zero => simp
  | succ n ih =>
    --> ih : ∑ p ∈ range n, ∑ q ∈ range (p + 1), ↑(wt p q) * f p q = ∑ p ∈ range n, ∑ q ∈ range n, f p q
    --> ⊢ ∑ p ∈ range (n + 1), ∑ q ∈ range (p + 1), ↑(wt p q) * f p q = ∑ p ∈ range (n + 1), ∑ q ∈ range (n + 1), f p q
    have : ∑ q∈range n,(wt n q:ℝ)*f n q=∑ q∈range n,2*f n q := sum_congr rfl fun q k => by simp [wt,(mem_range.1 k).ne']
    rw [sum_range_succ,ih]; simp only [sum_range_succ,this,sum_add_distrib,← mul_sum]; simp [wt,h _ n]; /-> ⊢ ∑ p ∈ range n, ∑ q ∈ range n, f p q + (2 * ∑ i ∈ range n, f n i + f n n) = ∑ p ∈ range n, ∑ q ∈ range n, f p q + ∑ i ∈ range n, f n i + (∑ i ∈ range n, f n i + f n n) -/ ring
def S4 (n : ℕ) (f : ℕ → ℕ → ℕ → ℕ → ℝ) := ∑ p∈range n,∑ q∈range n,∑ r∈range n,∑ s∈range n,f p q r s
lemma tri4 (n) (f : ℕ → ℕ → ℕ → ℕ → ℝ) (a : ∀ p q r s,f p q r s=f q p r s) (b : ∀ p q r s,f p q r s=f r s p q) :
    ∑ p∈range n,∑ r∈range (p+1),(wt p r:ℝ)*∑ q∈range (p+1),(wt p q:ℝ)*∑ s∈range (r+1),(wt r s:ℝ)*f p q r s=S4 n f := by
  rw [tri,sum_congr rfl fun _ _ => sum_comm]
  --> ⊢ ∑ x ∈ range n, ∑ y ∈ range (x + 1), ∑ x_1 ∈ range n, ↑(wt x y) * ∑ s ∈ range (x_1 + 1), ↑(wt x_1 s) * f x y x_1 s = S4 n f
  · have e p q := tri n (f p q) fun r s => by rw [b,a,b]
    --> e : ∀ (p q : ℕ), ∑ p_1 ∈ range n, ∑ q_1 ∈ range (p_1 + 1), ↑(wt p_1 q_1) * f p q p_1 q_1 = ∑ p_1 ∈ range n, ∑ q_1 ∈ range n, f p q p_1 q_1
    simp only [← mul_sum,e]; /-> ⊢ ∑ x ∈ range n, ∑ x_1 ∈ range (x + 1), ↑(wt x x_1) * ∑ p ∈ range n, ∑ q ∈ range n, f x x_1 p q = S4 n f -/ exact tri _ _ fun p q => by simp only [a p q]
  --> ⊢ ∀ (p q : ℕ), ∑ q_1 ∈ range (p + 1), ↑(wt p q_1) * ∑ s ∈ range (q + 1), ↑(wt q s) * f p q_1 q s = ∑ q_1 ∈ range (q + 1), ↑(wt q q_1) * ∑ s ∈ range (p + 1), ↑(wt p s) * f q q_1 p s
  · intro p r; simp only [mul_sum]; rw [sum_comm]; /-> p r : ℕ  ⊢ ∑ y ∈ range (r + 1), ∑ x ∈ range (p + 1), ↑(wt p x) * (↑(wt r y) * f p x r y) = ∑ x ∈ range (r + 1), ∑ i ∈ range (p + 1), ↑(wt r x) * (↑(wt p i) * f r x p i) -/ exact sum_congr rfl fun _ _ => sum_congr rfl fun _ _ => by rw [b]; /-> x✝² : x✝³ ∈ range (r + 1);  x✝ : x✝¹ ∈ range (p + 1)  ⊢ ↑(wt p x✝¹) * (↑(wt r x✝³) * f r x✝³ p x✝¹) = ↑(wt r x✝³) * (↑(wt p x✝¹) * f r x✝³ p x✝¹) -/ ring
lemma eri_a (p q r s) : eri p q r s=eri q p r s := by simp only [eri,bs_s p q,bw,bm,add_comm (ba p),add_comm (ba p*_)]
lemma eri_b (p q r s) : eri p q r s=eri r s p q := by simp only [eri,mul_comm (bs p q),add_comm (bw p q),sub_sq_comm (bm p q _)]
lemma dm_e (M) : ∑ a∈range 74,bl 289 (cc a) (cc a) M=∑ p∈range 289,∑ q∈range 289,dm p q*M p q := by
  simp only [bl,dm,sum_mul]; rw [sum_comm]; /-> ⊢ ∑ y ∈ range 289, ∑ x ∈ range 74, ∑ q ∈ range 289, cc x y * cc x q * M y q = ∑ x ∈ range 289, ∑ q ∈ range 289, ∑ i ∈ range 74, cc i x * cc i q * M x q -/ exact sum_congr rfl fun _ _ => sum_comm
lemma two_e : ∑ p∈range 289,∑ r∈range (p+1),(wt p r:ℝ)*blk p r=∑ a∈range 74,∑ b∈range 74,(4*GG a a b b-2*GG a b b a) := by
  unfold blk
  --> ⊢ ∑ p ∈ range 289, ∑ r ∈ range (p + 1), ↑(wt p r) * ∑ q ∈ range (p + 1), ↑(wt p q) * ∑ s ∈ range (r + 1), ↑(wt r s) * ((4 * dm p q * dm r s - dm p r * dm q s - dm p s * dm q r) * eri p q r s) = …
  have d p q : dm p q=dm q p := by simp only [dm,mul_comm]
  rw [tri4 289 (fun p q r s => (4*dm p q*dm r s-dm p r*dm q s-dm p s*dm q r)*eri p q r s) (fun p q r s => by rw [eri_a,d p q]; ring) (fun p q r s => by rw [eri_b,d p r,d q s,d p s,d q r]; /-> p q r s : ℕ  ⊢ (4 * dm p q * dm r s - dm r p * dm s q - dm s p * dm r q) * eri r s p q = (4 * dm r s * dm p q - dm r p * dm s q - dm r q * dm s p) * eri r s p q -/ ring)]
  --> ⊢ (S4 289 fun p q r s => … * eri p q r s) = …
  have e : S4 289 (fun p q r s => dm p r*dm q s*eri p q r s)=S4 289 fun p q r s => dm p s*dm q r*eri p q r s := by
    refine sum_congr rfl fun p _ => sum_congr rfl fun q _ => sum_comm.trans (sum_congr rfl fun r _ => sum_congr rfl fun s _ => ?_)
    --> p : ℕ;  x✝³ : p ∈ range 289;  q : ℕ;  x✝² : q ∈ range 289;  r : ℕ;  x✝¹ : r ∈ range 289;  s : ℕ
    --> x✝ : s ∈ range 289
    --> ⊢ (fun p q r s => dm p r * dm q s * eri p q r s) p q s r = (fun p q r s => dm p s * dm q r * eri p q r s) p q r s
    beta_reduce; /-> ⊢ dm p s * dm q r * eri p q s r = dm p s * dm q r * eri p q r s -/ rw [eri_b,eri_a,eri_b]
  trans S4 289 fun p q r s => 4*(dm p q*dm r s*eri p q r s)-2*(dm p s*dm q r*eri p q r s)
  --> ⊢ … = S4 289 fun p q r s => 4 * (dm p q * dm r s * eri p q r s) - 2 * (dm p s * dm q r * eri p q r s)
  · simp only [S4,sub_mul,two_mul,sum_sub_distrib,sum_add_distrib,mul_assoc] at e ⊢; /-> e : ∑ x ∈ range 289, ∑ x_1 ∈ range 289, ∑ x_2 ∈ range 289, ∑ x_3 ∈ range 289, dm x x_2 * (dm x_1 x_3 * eri x x_1 x_2 x_3) = ∑ x ∈ range 289, ∑ x_1 ∈ range 289, ∑ x_2 ∈ range 289, ∑ x_3 ∈ range 289, dm x x_3 * (dm x_1 x_2 * eri x x_1 x_2 x_3)  ⊢ (long) -/ linarith
  --> ⊢ (S4 289 fun p q r s => 4 * (dm p q * dm r s * eri p q r s) - 2 * (dm p s * dm q r * eri p q r s)) = …
  have c (f : ℕ → ℕ → ℝ) := sum_comm (s:=range 74) (t:=range 289) (f:=f)
  --> c : ∀ (f : ℕ → ℕ → ℝ), ∑ x ∈ range 74, ∑ y ∈ range 289, f x y = ∑ y ∈ range 289, ∑ x ∈ range 74, f x y
  simp only [S4,dm,sum_mul]
  --> ⊢ ∑ x ∈ range 289, ∑ x_1 ∈ range 289, ∑ x_2 ∈ range 289, ∑ x_3 ∈ range 289, (4 * ∑ i ∈ range 74, (cc i x * cc i x_1 * ∑ i ∈ range 74, cc i x_2 * cc i x_3) * eri x x_1 x_2 x_3 - 2 * ∑ i ∈ range 74, (cc i x * cc i x_3 * ∑ i ∈ range 74, cc i x_1 * cc i x_2) * eri x x_1 x_2 x_3) = …
  simp only [GG,bl,mul_sum,sum_mul,← sum_sub_distrib,c]
  iterate 6 refine sum_congr rfl fun _ _ => ?_
  --> x✝¹¹ : ℕ;  x✝¹⁰ : x✝¹¹ ∈ range 289;  x✝⁹ : ℕ;  x✝⁸ : x✝⁹ ∈ range 289;  x✝⁷ : ℕ;  x✝⁶ : x✝⁷ ∈ range 289
  --> x✝⁵ : ℕ;  x✝⁴ : x✝⁵ ∈ range 289;  x✝³ : ℕ;  x✝² : x✝³ ∈ range 74;  x✝¹ : ℕ;  x✝ : x✝¹ ∈ range 74
  --> ⊢ 4 * (cc x✝³ x✝¹¹ * cc x✝³ x✝⁹ * (cc x✝¹ x✝⁷ * cc x✝¹ x✝⁵) * eri x✝¹¹ x✝⁹ x✝⁷ x✝⁵) - 2 * (cc x✝³ x✝¹¹ * cc x✝³ x✝⁵ * (cc x✝¹ x✝⁹ * cc x✝¹ x✝⁷) * eri x✝¹¹ x✝⁹ x✝⁷ x✝⁵) = 4 * (cc x✝³ x✝¹¹ * cc x✝³ x✝⁹ * (cc x✝¹ x✝⁷ * cc x✝¹ x✝⁵ * eri x✝¹¹ x✝⁹ x✝⁷ x✝⁵)) - 2 * (cc x✝³ x✝¹¹ * cc x✝¹ x✝⁹ * (cc x✝¹ x✝⁷ * cc x✝³ x✝⁵ * eri x✝¹¹ x✝⁹ x✝⁷ x✝⁵))
  ring
end
noncomputable section
open MeasureTheory Numerics Finset Real
lemma nuc_e : nuclei=(List.range 36).map fun i => (Zn i,Rn i) := by
  simp only [nuclei,List.range,List.range.loop,List.map,List.cons.injEq,and_true]
  repeat' apply And.intro
  --> ⊢ (6, !₂[0.548, -5.216, -7.988]) = (Zn 0, Rn 0)
  all_goals norm_num [Zn,Rn,nuc,nx,nz,ty]
lemma rep_e (n) (f : ℕ → ℝ×Space) : nuclearRepulsion ((List.range n).map f)=∑ i∈range n,∑ j∈range (n-1-i),(f i).1*(f (i+j+1)).1/‖(f i).2-(f (i+j+1)).2‖ := by
  induction n generalizing f with
  | zero => rfl
  | succ n ih =>
    rw [List.range_succ_eq_map,List.map_cons,nuclearRepulsion,List.map_map (g:=f),ih,sum_range_succ',add_comm]
    congr 1
    · exact sum_congr rfl fun i _ => sum_congr (by congr 1; omega) fun j _ => by rw [add_right_comm i 1 j]; rfl
    · simp only [List.map_map,zero_add]; rfl
lemma mol_e : molecule 148 74 nuclei=Mol := by
  unfold molecule Mol; congr 1; funext x
  --> x : Fin 148 → Space  ⊢ coulomb nuclei x + nuclearRepulsion nuclei = Vt x
  rw [nuc_e,rep_e,Vt]; refine congrArg₂ (·+·) ?_ ?_
  --> ⊢ coulomb (List.map (fun i => (Zn i, Rn i)) (List.range 36)) x = ∑ i, (∑ j < i, 1 / ‖x i - x j‖ - ∑ A ∈ range 36, Zn A / ‖x i - Rn A‖)
  · have e (n) (f : ℕ → ℝ) : ((List.range n).map f).sum=∑ i∈range n,f i := rfl
    simp only [coulomb,List.map_map,e,Function.comp]
  --> ⊢ ∑ i ∈ range 36, ∑ j ∈ range (36 - 1 - i), (Zn i, Rn i).1 * (Zn (i + j + 1), Rn (i + j + 1)).1 / ‖(Zn i, Rn i).2 - (Zn (i + j + 1), Rn (i + j + 1)).2‖ = en
  · simp only [Zn,en,← nd_eq,sqrt_sq (norm_nonneg _)]
lemma dbl (f : ℕ → Bool → ℝ) : ∑ a : Fin 148,f (a.val%74) (decide (a.val<74))=∑ a∈range 74,(f a true+f a false) := by
  rw [Fin.sum_univ_eq_sum_range (fun a => f (a%74) (decide (a<74))),sum_range_add _ 74 74,← sum_add_distrib]
  --> ⊢ ∑ x ∈ range 74, (f (x % 74) (decide (x < 74)) + f ((74 + x) % 74) (decide (74 + x < 74))) = …
  exact sum_congr rfl fun a h => by simp [mem_range.1 h,Nat.mod_eq_of_lt (mem_range.1 h)]
lemma upper (P : ∀ p<289,0<ba p) (Q : ∀ i<74,0<onr i) (b) (B : ∀ ψ,Mol.IsState ψ → b≤Mol.energy ψ) :
    b≤ en+2*∑ p∈range 289,∑ q∈range 289,dm p q*one p q+(∑ p∈range 289,∑ r∈range (p+1),(wt p r:ℝ)*blk p r)/2 := by
  refine (slater (n:=146) 74 (fun i => decide (i.val<74)) (fun _ => rfl) (φ:=fun a => mo (a.val%74)) (fun _ => mo_s _) (fun a b h => (mo_o P _ _).cg (fun _ => rfl) ?_) (fun a b c d => mo_2 P (a.val%74) (b.val%74) (c.val%74) (d.val%74)) (fun a b => mo_1 P (a.val%74) (b.val%74)) (fun _ _ _ => mo_k P _ _ _) Vt (fun _ => rfl) b B).trans_eq ?_
  --> B : ∀ (ψ : (Fin 148 → Space) → ℝ), Mol.IsState ψ → b✝ ≤ Mol.energy ψ;  a b : Fin (146 + 2)
  --> h : decide (↑a < 74) = decide (↑b < 74)
  --> ⊢ (if a = b then 1 else 0) = bl 289 (cc (↑a % 74)) (cc (↑b % 74)) bs
  · rw [cc_o Q (by omega) (by omega)]; refine if_congr ?_ rfl rfl
    --> ⊢ a = b ↔ ↑a % 74 = ↑b % 74
    simp only [decide_eq_decide] at h; /-> h : ↑a < 74 ↔ ↑b < 74 -/ omega
  --> ⊢ en + ∑ a, bl 289 (cc (↑a % 74)) (cc (↑a % 74)) one + (∑ a, ∑ b, (GG (↑a % 74) (↑a % 74) (↑b % 74) (↑b % 74) - if decide (↑a < 74) = decide (↑b < 74) then GG (↑a % 74) (↑b % 74) (↑b % 74) (↑a % 74) else 0)) / 2 = …
  rw [two_e,← dm_e]; refine congrArg₂ (fun a b => en+a+b/2) ?_ ?_
  --> ⊢ ∑ a, bl 289 (cc (↑a % 74)) (cc (↑a % 74)) one = 2 * ∑ a ∈ range 74, bl 289 (cc a) (cc a) one
  · refine (dbl fun a _ => bl 289 (cc a) (cc a) one).trans ?_; /-> ⊢ ∑ a ∈ range 74, (bl 289 (cc a) (cc a) one + bl 289 (cc a) (cc a) one) = … -/ rw [sum_add_distrib,two_mul]
  --> ⊢ ∑ a, … = ∑ a ∈ range 74, ∑ b ∈ range 74, (4 * GG a a b b - 2 * GG a b b a)
  · have e a z := dbl fun b y => GG a a b b-if z=y then GG a b b a else 0
    --> e : ∀ (a : ℕ) (z : Bool), ∑ a_1, (GG a a (↑a_1 % 74) (↑a_1 % 74) - if z = decide (↑a_1 < 74) then GG a (↑a_1 % 74) (↑a_1 % 74) a else 0) = ∑ a_1 ∈ range 74, ((GG a a a_1 a_1 - if z = true then GG a a_1 a_1 a else 0) + (GG a a a_1 a_1 - if z = false then GG a a_1 a_1 a else 0))
    refine (dbl fun a z => ∑ b : Fin 148,(GG a a (b.val%74) (b.val%74)-if z=decide (b.val<74) then GG a (b.val%74) (b.val%74) a else 0)).trans (sum_congr rfl fun a _ => ?_)
    --> a : ℕ;  x✝ : a ∈ range 74
    --> ⊢ ∑ b, (GG a a (↑b % 74) (↑b % 74) - if true = decide (↑b < 74) then GG a (↑b % 74) (↑b % 74) a else 0) + ∑ b, (GG a a (↑b % 74) (↑b % 74) - if false = decide (↑b < 74) then GG a (↑b % 74) (↑b % 74) a else 0) = …
    rw [e,e,← sum_add_distrib]; /-> ⊢ ∑ x ∈ range 74, ((GG a a x x - if true = true then GG a x x a else 0) + (GG a a x x - if true = false then GG a x x a else 0) + ((GG a a x x - if false = true then GG a x x a else 0) + (GG a a x x - if false = false then GG a x x a else 0))) = … -/ exact sum_congr rfl fun _ _ => by simp; /-> x✝ : x✝¹ ∈ range 74  ⊢ GG a a x✝¹ x✝¹ - GG a x✝¹ x✝¹ a + GG a a x✝¹ x✝¹ + (GG a a x✝¹ x✝¹ + (GG a a x✝¹ x✝¹ - GG a x✝¹ x✝¹ a)) = 4 * GG a a x✝¹ x✝¹ - 2 * GG a x✝¹ x✝¹ a -/ ring
theorem main : Facts → Claim (-1473.5663) ∧ ¬Claim (-1267.445) := by
  rintro ⟨a,b,c,d,e,f,g,h,i,j,k,l,m,_⟩
  --> a : ∀ i < 36, ty i < 8;  b : ∀ i < 36, ∀ k < 3, nx i k ≤ 524288
  --> c : ∀ k < 39, 0 < ka k ∧ 0 < kc k ∧ ∀ t < 8, ∀ j < 2, 0 < sg t k j
  --> d : (∀ i < 1800000, ker (kg i) * kg (i + 1) ≤ 1) ∧ ker (kg 1800000) ≤ 1e-6
  --> e : ∀ t < 8, (∀ i < 199999, ↑(nz t) ≤ tg i * scr t (tg (i + 1))) ∧ ↑(nz t) ≤ 800000 * |dl t|
  --> f : ∀ t < 8, ∀ l < 3, ∀ i < 60000, 0 ≤ ee t l i ∧ ee t l i ≤ rg i ^ 2 * pp t i ∧ 0 ≤ qq t l i + ee t l i ∧ psd 6 fun a b => cm t l i a b
  --> g : ∀ t < 8, 4 * cf t ≤ th t (rg 0) ∧ ∀ l < 3, cf t * rg 0 ≤ ww t l 0 0 0
  --> h : ∀ t < 8, ∀ k < 3, ∀ i < 60000, gg t 2 k i = 0;  i : bad 19 0 0 0 = 0
  --> j : -1473.5663 ≤ en - ec - 2 * ct;  k : ∀ p < 289, 0 < ba p;  l : ∀ i < 74, 0 < onr i
  --> m : en + 2 * ∑ p ∈ range 289, ∑ q ∈ range 289, dm p q * one p q + (∑ p ∈ range 289, ∑ r ∈ range (p + 1), ↑(wt p r) * blk p r) / 2 < -1267.445
  --> right✝ : True
  have L ψ (S : Mol.IsState ψ) := j.trans (lower (fun t p => ⟨c,p,e t p,f t p,g t p,h t p⟩) a d (part b i) S)
  --> L : ∀ (ψ : (Fin 148 → Space) → ℝ), Mol.IsState ψ → -1473.5663 ≤ Mol.energy ψ
  simp only [Claim,quantity,mol_e,Particles.groundEnergy]
  --> ⊢ -1473.5663 ≤ sInf ((fun a => Mol.energy a) '' {ψ | Mol.IsState ψ}) ∧ ¬-1267.445 ≤ sInf ((fun a => Mol.energy a) '' {ψ | Mol.IsState ψ})
  refine ⟨le_csInf ?_ (Set.forall_mem_image.2 L),not_le.2 (lt_of_le_of_lt (upper k l _ fun ψ S => csInf_le ⟨_,Set.forall_mem_image.2 L⟩ ⟨ψ,S,rfl⟩) m)⟩
  --> ⊢ ((fun a => Mol.energy a) '' {ψ | Mol.IsState ψ}).Nonempty
  by_contra z
  --> z : ¬((fun a => Mol.energy a) '' {ψ | Mol.IsState ψ}).Nonempty  ⊢ False
  exact absurd (lt_of_le_of_lt (upper k l 0 fun ψ S => (z ⟨_,ψ,S,rfl⟩).elim) m) (by norm_num)
end
```
